# Energy of the cluster Li₃H₃ in a distorted geometry: bounds proved in Lean

## Problem

I want rigorous lower and upper bounds on the ground-state energy of the cluster Li₃H₃ in a distorted geometry, in hartree. It has 12 electrons, whose total spin is free. The Hamiltonian is the nonrelativistic Coulomb one, with fixed point nuclei, and the energy includes their repulsion. The Lean file below gives their positions in bohr.

## Result

The exact value is between -42.2826 and -24.0241. The bounds differ by 43% of the size of the lower one.

## The claim in Lean 4

```lean
import Mathlib

open MeasureTheory

abbrev Space := EuclideanSpace ℝ (Fin 3)

/-- `N` quantum particles: their masses, their potential energy, and a condition on their wave function. -/
structure Particles (N : ℕ) where
  mass : Fin N → ℝ
  potential : (Fin N → Space) → ℝ
  Allowed : ((Fin N → Space) → ℝ) → Prop

def Particles.IsState {N : ℕ} (S : Particles N) (ψ : (Fin N → Space) → ℝ) : Prop :=
  ContDiff ℝ (⊤ : ℕ∞) ψ ∧ HasCompactSupport ψ ∧ S.Allowed ψ ∧ ∫ x, ψ x ^ 2 = 1

noncomputable def kinetic {N : ℕ} (mass : Fin N → ℝ) (ψ : (Fin N → Space) → ℝ)
    (x : Fin N → Space) : ℝ :=
  ∑ i, ∑ k, fderiv ℝ ψ x (Pi.single i (EuclideanSpace.single k 1)) ^ 2 / (2 * mass i)

noncomputable def Particles.energy {N : ℕ} (S : Particles N) (ψ : (Fin N → Space) → ℝ) : ℝ :=
  ∫ x, (kinetic S.mass ψ x + S.potential x * ψ x ^ 2)

noncomputable def Particles.groundEnergy {N : ℕ} (S : Particles N) : ℝ :=
  sInf (S.energy '' {ψ | S.IsState ψ})

/-- The Pauli principle for electrons, of which the first `up` have spin up and the rest spin down. -/
def Pauli {N : ℕ} (up : ℕ) (ψ : (Fin N → Space) → ℝ) : Prop :=
  ∀ i j : Fin N, i ≠ j → (i.val < up ↔ j.val < up) → ∀ x, ψ (x ∘ Equiv.swap i j) = -ψ x

/-- The Coulomb energy of electrons at `x`, among nuclei given as (charge, position). -/
noncomputable def coulomb {N : ℕ} (nuclei : List (ℝ × Space)) (x : Fin N → Space) : ℝ :=
  ∑ i, ((∑ j ∈ Finset.Iio i, 1 / ‖x i - x j‖) - (nuclei.map fun n => n.1 / ‖x i - n.2‖).sum)

/-- The Coulomb repulsion of the nuclei, with each pair counted once. -/
noncomputable def nuclearRepulsion : List (ℝ × Space) → ℝ
  | [] => 0
  | n :: rest => (rest.map fun m => n.1 * m.1 / ‖n.2 - m.2‖).sum + nuclearRepulsion rest

/-- `N` electrons, `up` of them with spin up, among fixed nuclei. -/
noncomputable def molecule (N up : ℕ) (nuclei : List (ℝ × Space)) : Particles N where
  mass _ := 1
  potential x := coulomb nuclei x + nuclearRepulsion nuclei
  Allowed := Pauli up

/-- The same particles, with a further condition on their wave function. -/
def Particles.restrict {N : ℕ} (S : Particles N) (P : ((Fin N → Space) → ℝ) → Prop) : Particles N :=
  { S with Allowed := fun ψ => S.Allowed ψ ∧ P ψ }

/-- The same particles, with `V` added to their potential energy. -/
def Particles.perturb {N : ℕ} (S : Particles N) (V : (Fin N → Space) → ℝ) : Particles N :=
  { S with potential := fun x => S.potential x + V x }

/-- The energy levels, by the min-max principle. They are counted from 0, with multiplicity. -/
noncomputable def Particles.level {N : ℕ} (S : Particles N) (k : ℕ) : ℝ :=
  sInf {E | ∃ ψ : Fin (k + 1) → (Fin N → Space) → ℝ, ∀ c : Fin (k + 1) → ℝ, ∑ a, c a ^ 2 = 1 →
    S.IsState (∑ a, c a • ψ a) ∧ S.energy (∑ a, c a • ψ a) ≤ E}

noncomputable def mean {N : ℕ} (f ψ : (Fin N → Space) → ℝ) : ℝ :=
  ∫ x, f x * ψ x ^ 2

/-- The value of `A` in the ground state, or its least value if there are several: the lower limit of
`A ψ` as the energy of `ψ` tends to the lowest. -/
noncomputable def Particles.groundValue {N : ℕ} (S : Particles N) (A : ((Fin N → Space) → ℝ) → ℝ) : ℝ :=
  sSup {a | ∃ ε > 0, ∀ ψ, S.IsState ψ → S.energy ψ ≤ S.groundEnergy + ε → a ≤ A ψ}

noncomputable def nuclei : List (ℝ × Space) :=
  [(3, !₂[2.209, -1.043, -0.266]), (3, !₂[-0.002, 2.922, 3.861]), (3, !₂[-1.925, -2.156, 1.34]),
   (1, !₂[-1.284, 1.74, -6.76]), (1, !₂[-0.255, 2.804, -6.77]), (1, !₂[0.692, -3.714, -1.273])]

noncomputable def quantity : ℝ :=
  (molecule 12 6 nuclei).groundEnergy

def Claim (bound : ℝ) : Prop :=
  bound ≤ quantity
```

## Numerical facts

These assertions were checked in ball arithmetic. The proof assumes them, as the proposition `Facts` about exact real numbers, with their definitions in the namespace `Numerics`. A body of `...` stands for an array in the certificate.

```python
def al(a:Nat)->Real: ...
def ce(a:Nat,c:Nat)->Real: ...
def co(i:Nat,a:Nat)->Real: ...
def sp(z:Nat,k:Nat)->Real: ...
def Z(a:Nat)->Real:
    return 3 if a<3 else 1
def tri(c:Nat,x:Real,y:Real,z:Real)->Real:
    return x if c==0 else y if c==1 else z
def nu(a:Nat,c:Nat)->Real:
    return tri(c,2.209,-1.043,-0.266) if a==0 else tri(c,-0.002,2.922,3.861) if a==1 else tri(c,-1.925,-2.156,1.34) if a==2 else tri(c,-1.284,1.74,-6.76) if a==3 else tri(c,-0.255,2.804,-6.77) if a==4 else tri(c,0.692,-3.714,-1.273)
def W(p:Real,d:Real)->Real:
    return 2/sqrt(pi)*(sqrt(p)*boys(0,p*d))
@table(54,54)
def D(a:Nat,b:Nat)->Real:
    return sum((ce(a,c)-ce(b,c))**2 for c in range(3))
@table(54,54,3)
def P(a:Nat,b:Nat,c:Nat)->Real:
    return (al(a)*ce(a,c)+al(b)*ce(b,c))/(al(a)+al(b))
@table(54,54)
def S(a:Nat,b:Nat)->Real:
    return exp(-(al(a)*al(b)/(al(a)+al(b)))*D(a,b))*sqrt(pi/(al(a)+al(b)))**3
def T(c:Nat,a:Nat,b:Nat)->Real:
    return 4*al(a)*al(b)*S(a,b)*((P(a,b,c)-ce(a,c))*(P(a,b,c)-ce(b,c))+1/(2*(al(a)+al(b))))
def V(m:Nat,a:Nat,b:Nat)->Real:
    return S(a,b)*W(al(a)+al(b),sum((P(a,b,c)-nu(m,c))**2 for c in range(3)))
@table(54,54,54,54)
def ER(a:Nat,b:Nat,e:Nat,f:Nat)->Real:
    return S(a,b)*S(e,f)*W((al(a)+al(b))*(al(e)+al(f))/((al(a)+al(b))+(al(e)+al(f))),sum((P(a,b,c)-P(e,f,c))**2 for c in range(3)))
@table(7,6,54)
def U(k:Nat,i:Nat,e:Nat)->Real:
    return co(i,e) if k==0 else U(k-1,i,e) if i<k else U(k-1,i,e)-sum(U(k-1,i,a)*U(k-1,k-1,b)*S(a,b) for a in range(54) for b in range(54))/sum(U(k-1,k-1,a)*U(k-1,k-1,b)*S(a,b) for a in range(54) for b in range(54))*U(k-1,k-1,e)
def O(k:Nat,i:Nat,j:Nat)->Real:
    return sum(U(k,i,a)*U(k,j,b)*S(a,b) for a in range(54) for b in range(54))
@table(6,54)
def C(i:Nat,a:Nat)->Real:
    return U(6,i,a)/sqrt(O(6,i,i))
def J(i:Nat,j:Nat,k:Nat,l:Nat)->Real:
    return sum(C(i,a)*C(j,b)*sum(C(k,e)*C(l,f)*ER(a,b,e,f) for e in range(54) for f in range(54)) for a in range(54) for b in range(54))
def TT(i:Nat,j:Nat,c:Nat)->Real:
    return sum(C(i,a)*C(j,b)*T(c,a,b) for a in range(54) for b in range(54))
def VV(i:Nat,j:Nat,c:Nat)->Real:
    return sum(C(i,a)*C(j,b)*V(c,a,b) for a in range(54) for b in range(54))
def E1(i:Nat)->Real:
    return sum(1/2*TT(i%6,i%6,c) for c in range(3))-sum(Z(m)*VV(i%6,i%6,m) for m in range(6))
def E2(i:Nat,j:Nat)->Real:
    return 0 if i==j else J(i%6,i%6,j%6,j%6)-(J(i%6,j%6,j%6,i%6) if i//6==j//6 else 0)
def DN(a:Nat,b:Nat)->Real:
    return sum((nu(a,c)-nu(b,c))**2 for c in range(3))
NR=sum(Z(a)*Z(b)/sqrt(DN(a,b)) if a<b else 0 for a in range(6) for b in range(6))
def R(z:Nat)->Real:
    return 2.0625 if z<2 else 1.15625
def A(z:Nat,s:Real)->Real:
    return sum(abs(sp(z,k))*max(R(z)*(1-(real(k)/64)**2)-s,0)**2 for k in range(64))
def B(z:Nat,s:Real)->Real:
    return sum(abs(sp(z,k))*(2*max(R(z)*(1-(real(k)/64)**2)-s,0)) for k in range(64))
def pp()->Real: ...
def mu(z:Nat)->Real: ...
def ta(z:Nat)->Real: ...
def er(s:Real)->Real:
    return 1-s*W(pp(),s**2)
def xx(k:Nat)->Real:
    return real(k)/262144
assert all(0<al(a) for a in range(54))
assert all(0<O(k,i,i) for k in range(7) for i in range(6))
assert show(sum(E1(i) for i in range(12))+1/2*sum(E2(i,j) for i in range(12) for j in range(12))+NR)< -24.0241
assert all(A(2*z+1,xx(k))<=A(2*z,xx(k+1)) and B(2*z+1,xx(k))<=B(2*z,xx(k+1)) and 2*Z(3*z)*er(xx(k))+xx(k+1)*(B(2*z,xx(k))-B(2*z+1,xx(k+1))+(1+real(z))*(A(2*z,xx(k))-A(2*z+1,xx(k+1)))**2)<=2*(A(2*z,xx(k+1))-A(2*z+1,xx(k)))+2*xx(k)*(ta(z)+(mu(z) if xx(k)<R(2*z) else 0)) for z in range(2) for k in range(786432))
assert all(0<=mu(z) and 0<=ta(z) and Z(3*z)*er(3)<=3*ta(z) for z in range(2))
assert 0<pp()
assert 2*mu(1)<=mu(0)
assert -42.2826<=show(NR-12*(mu(0)+3*ta(0)+3*ta(1))-6*W(pp(),0)-sum(Z(a)*Z(b)*W(pp(),DN(a,b)) for a in range(6) for b in range(6))/2)
```

The certificate's arrays, by value or by size: al: 54; ce: 54 × 3; co: 6 × 54; sp: 4 × 64; mu = [0.8692081874053189, 0.34694336888799165]; ta = [0.0002175881941342476, 0.028994637758838065]; pp = 1.6900000000000006.

The calls to `show` printed:

```text
[-24.02415292339201846712426 +/- 4.91e-24]
[-42.28249721625290689638628 +/- 6.91e-25]
```

## Proof

Comments that start with `-->` or `/->` are Lean's own output: what is new in the first goal and its hypotheses before the next tactic, apart from very long entries. In them, … is a subterm that hasn't changed since that goal or hypothesis was last shown.

```lean
noncomputable section
open Numerics Real Finset Filter Topology
abbrev X := Fin 12 → Space
section
variable {α ι : Type} [MeasureSpace α] {f g : α → ℝ} {a b : ℝ}
structure HI (f : α → ℝ) (a : ℝ) : Prop where
 i : Integrable f
 e : ∫ x, f x = a
lemma HI.c (h : HI f a) (e : ∀ x, g x = f x) (k : b=a) : HI g b := by rwa [funext e,k]
lemma HI.add (h : HI f a) (k : HI g b) : HI (fun x => f x+g x) (a+b) := ⟨h.i.add k.i,by rw [integral_add h.i k.i,h.e,k.e]⟩
lemma HI.sub (h : HI f a) (k : HI g b) : HI (fun x => f x-g x) (a-b) := ⟨h.i.sub k.i,by rw [integral_sub h.i k.i,h.e,k.e]⟩
lemma HI.m (h : HI f a) (c : ℝ) : HI (fun x => c*f x) (c*a) := ⟨h.i.const_mul c,by rw [integral_const_mul,h.e]⟩
lemma hsum (s : Finset ι) {f : ι → α → ℝ} {a : ι → ℝ} (h : ∀ i∈s, HI (f i) (a i)) : HI (fun x => ∑ i∈s,f i x) (∑ i∈s,a i) := …  -- left out, as it's much like another proof
lemma hpi [Fintype ι] [SigmaFinite (volume : Measure α)] {f : ι → α → ℝ} {a : ι → ℝ} (h : ∀ i, HI (f i) (a i)) : HI (fun x : ι → α => ∏ i,f i (x i)) (∏ i,a i) := …  -- left out, as it's much like another proof
lemma HI.t [MeasureSpace ι] (h : HI f a) {e : ι ≃ᵐ α} (m : MeasurePreserving e) : HI (fun x => f (e x)) a :=
 ⟨m.integrable_comp_of_integrable h.i,by rw [m.integral_comp',h.e]⟩
lemma ton [MeasurableSpace ι] {m : Measure ι} [SFinite m] [SFinite (volume : Measure α)] {F : ι × α → ℝ} {v : ι → ℝ} (c : Measurable F) (p : ∀ x,0≤F x) (h : ∀ t,HI (fun x => F (t,x)) (v t)) (k : Integrable v m) : Integrable F (m.prod volume) := by
 refine (integrable_prod_iff c.aestronglyMeasurable).2 ⟨.of_forall fun t => (h t).i,?_⟩
 --> ⊢ Integrable (fun x => ∫ (y : α), ‖F (x, y)‖) m
 simpa only [norm_of_nonneg (p _),(h _).e] using k
end
def ga (a : ℝ) (A x : Space) := exp (-a*‖x-A‖^2)
lemma ns (x y : Space) : ‖x-y‖^2=∑ c,(x c-y c)^2 := by simp [EuclideanSpace.norm_sq_eq]
def mid (a b : ℝ) (A B : Space) : Space := WithLp.toLp 2 fun c => (a*A c+b*B c)/(a+b)
lemma gm {a b : ℝ} (h : 0<a+b) (A B x) : ga a A x*ga b B x=ga (a*b/(a+b)) B A*ga (a+b) (mid a b A B) x := by
 simp only [ga,←exp_add,ns,mid,Fin.sum_univ_three]; congr 1; field_simp; ring
lemma g1 {p : ℝ} (h : 0<p) : HI (fun x : ℝ => exp (-p*x^2)) √(π/p) := ⟨integrable_exp_neg_mul_sq h,integral_gaussian p⟩
lemma h3 {f : Fin 3 → ℝ → ℝ} {a : Fin 3 → ℝ} (h : ∀ i,HI (f i) (a i)) (A : Space) : HI (fun x : Space => ∏ i,f i (x i-A i)) (∏ i,a i) := by
 have := (hpi h).t (EuclideanSpace.volume_preserving_symm_measurableEquiv_toLp (Fin 3))
 exact ⟨this.i.comp_sub_right A,(integral_sub_right_eq_self _ A).trans this.e⟩
lemma g3 {p : ℝ} (h : 0<p) (A) : HI (ga p A) (√(π/p)^3) :=
 (h3 (fun _ => g1 h) A).c (fun x => by rw [ga,ns,mul_sum,exp_sum]) (by simp)
lemma gg {a b : ℝ} (h : 0<a+b) (A B) : HI (fun x => ga a A x*ga b B x) (ga (a*b/(a+b)) B A*√(π/(a+b))^3) := ((g3 h _).m _).c (gm h A B) rfl
lemma We {p : ℝ} (h : 0<p) (d) : W p d=2/√π*∫ t in (0:ℝ)..√p,exp (-t^2*d) := by
 have := intervalIntegral.smul_integral_comp_mul_left (a:=0) (b:=1) (fun t => exp (-t^2*d)) √p
 --> this : √p • ∫ (x : ℝ) in 0..1, rexp (-(√p * x) ^ 2 * d) = ∫ (x : ℝ) in √p * 0..√p * 1, rexp (-x ^ 2 * d)
 simp only [mul_zero,mul_one,smul_eq_mul,mul_pow,sq_sqrt h.le] at this
 --> this : √p * ∫ (x : ℝ) in 0..1, rexp (-(p * x ^ 2) * d) = ∫ (x : ℝ) in 0..√p, rexp (-x ^ 2 * d)
 rw [←this,W,boys]; congr 3; ext t; /-> t : ℝ  ⊢ t ^ (2 * 0) * rexp (-(p * d) * t ^ 2) = rexp (-(p * t ^ 2) * d) -/ ring_nf
lemma sb {p : ℝ} (h : 0<p) (d) : ∫ t in Set.Ioi (0:ℝ),exp (-(p*t^2/(p+t^2))*d)*(√p/√(p+t^2))^3=∫ t in (0:ℝ)..√p,exp (-t^2*d) := by
 let f := fun t : ℝ => √p*t/√(p+t^2)
 have q (t : ℝ) : 0<p+t^2 := by positivity
 have D (t) : HasDerivAt f ((√p/√(p+t^2))^3) t := by
  have z := sqrt_pos.2 (q t)
  --> z : 0 < √(p + t ^ 2)
  refine (((hasDerivAt_id' t).const_mul √p).div (((hasDerivAt_pow 2 t).const_add p).sqrt (q t).ne') z.ne').congr_deriv ?_
  --> ⊢ (√p * 1 * √(p + t ^ 2) - √p * t * (↑2 * t ^ (2 - 1) / (2 * √(p + t ^ 2)))) / √(p + t ^ 2) ^ 2 = (√p / √(p + t ^ 2)) ^ 3
  norm_num; field_simp; rw [sq_sqrt (q t).le,sq_sqrt h.le]; /-> ⊢ p + t ^ 2 - t ^ 2 = p -/ ring
 have s (t) : f t^2=p*t^2/(p+t^2) := by simp only [f,div_pow,mul_pow,sq_sqrt h.le,sq_sqrt (q t).le]
 have I : f '' Set.Ioi 0=Set.Ioo 0 √p := by
  ext u; constructor
  --> u : ℝ  ⊢ u ∈ f '' Set.Ioi 0 → u ∈ Set.Ioo 0 √p
  · rintro ⟨t,(k:0<t),rfl⟩
    --> t : ℝ;  k : 0 < t  ⊢ f t ∈ Set.Ioo 0 √p
    refine ⟨by positivity,lt_sqrt_of_sq_lt ?_⟩
    --> ⊢ f t ^ 2 < p
    rw [s,div_lt_iff₀ (q t)]; /-> ⊢ p * t ^ 2 < p * (p + t ^ 2) -/ nlinarith
  --> u : ℝ  ⊢ u ∈ Set.Ioo 0 √p → u ∈ f '' Set.Ioi 0
  · rintro ⟨k,l⟩
    --> k : 0 < u;  l : u < √p
    have z := sub_pos.2 ((lt_sqrt k.le).1 l)
    --> z : 0 < p - u ^ 2
    refine ⟨√(p*u^2/(p-u^2)),Set.mem_Ioi.2 (by positivity),(sq_eq_sq₀ (by positivity) k.le).1 ?_⟩
    --> ⊢ f √(p * u ^ 2 / (p - u ^ 2)) ^ 2 = u ^ 2
    rw [s,sq_sqrt (by positivity)]; field_simp; /-> ⊢ p = p - u ^ 2 + u ^ 2 -/ ring
 rw [intervalIntegral.integral_of_le (sqrt_nonneg _),integral_Ioc_eq_integral_Ioo,←I,integral_image_eq_integral_abs_deriv_smul measurableSet_Ioi (fun t _ => (D t).hasDerivWithinAt) (strictMono_of_hasDerivAt_pos D fun t => by positivity).injective.injOn]
 --> ⊢ … = ∫ (x : ℝ) in Set.Ioi 0, |(√p / √(p + x ^ 2)) ^ 3| • rexp (-f x ^ 2 * d)
 congr 1; ext t; /-> t : ℝ  ⊢ … = |(√p / √(p + t ^ 2)) ^ 3| • rexp (-f t ^ 2 * d) -/ rw [s,abs_of_pos (by positivity),smul_eq_mul,mul_comm]
lemma cou {α : Type} [MeasureSpace α] [SFinite (volume : Measure α)] {f r : α → ℝ} {p M d : ℝ} (hp : 0<p) (hM : 0<M) (mf : Measurable f) (mr : Measurable r) (pf : ∀ x,0≤f x) (pr : ∀ x,0≤r x)
 (h : ∀ t : ℝ,HI (fun x => f x*exp (-t^2*r x^2)) (M*(exp (-(p*t^2/(p+t^2))*d)*(√p/√(p+t^2))^3))) : HI (fun x => f x/r x) (M*W p d) := by
 have z : 0<∫ t in (0:ℝ)..√p,exp (-t^2*d) := intervalIntegral.intervalIntegral_pos_of_pos (Continuous.intervalIntegrable (by fun_prop) _ _) (fun _ => exp_pos _) (by positivity)
 rw [←sb hp] at z
 --> z : 0 < ∫ (t : ℝ) in Set.Ioi 0, rexp (-(p * t ^ 2 / (p + t ^ 2)) * d) * (√p / √(p + t ^ 2)) ^ 3
 have I := ton (F:=fun y : ℝ × α => f y.2*exp (-y.1^2*r y.2^2)) (by fun_prop) (fun y => mul_nonneg (pf _) (exp_nonneg _)) h ((Integrable.of_integral_ne_zero z.ne').const_mul M)
 --> I : Integrable (fun y => f y.2 * rexp (-y.1 ^ 2 * r y.2 ^ 2)) ((volume.restrict (Set.Ioi 0)).prod volume)
 refine ((HI.mk I.integral_prod_right ((integral_prod_symm _ I).symm.trans (integral_prod _ I))).m (2/√π)).c (fun x => ?_) ?_
 --> x : α
 --> ⊢ f x / r x = 2 / √π * ∫ (x_1 : ℝ) in Set.Ioi 0, f (x_1, x).2 * rexp (-(x_1, x).1 ^ 2 * r (x_1, x).2 ^ 2) ∂volume
 · simp only [integral_const_mul,show ∀ t:ℝ,-t^2*r x^2= -(r x^2)*t^2 from fun t => by ring,integral_gaussian_Ioi,sqrt_div pi_pos.le,sqrt_sq (pr x)]
   --> ⊢ f x / r x = 2 / √π * (f x * (√π / r x / 2))
   field_simp
 --> ⊢ M * W p d = 2 / √π * ∫ (x : ℝ) in Set.Ioi 0, ∫ (y : α), f (x, y).2 * rexp (-(x, y).1 ^ 2 * r (x, y).2 ^ 2) ∂volume
 · simp only [(h _).e]; rw [integral_const_mul,sb hp,We hp]; /-> ⊢ M * (2 / √π * ∫ (t : ℝ) in 0..√p, rexp (-t ^ 2 * d)) = 2 / √π * (M * ∫ (t : ℝ) in 0..√p, rexp (-t ^ 2 * d)) -/ ring
lemma gv {p : ℝ} (h : 0<p) (A B : Space) : HI (fun x => ga p A x/‖x-B‖) (√(π/p)^3*W p (‖A-B‖^2)) := by
 refine cou h (by positivity) (by unfold ga; fun_prop) (by fun_prop) (fun _ => exp_nonneg _) (fun _ => norm_nonneg _) fun t => (gg (a:=p) (b:=t^2) (by positivity) A B).c (fun _ => rfl) ?_
 --> t : ℝ
 --> ⊢ √(π / p) ^ 3 * (rexp (-(p * t ^ 2 / (p + t ^ 2)) * ‖A - B‖ ^ 2) * (√p / √(p + t ^ 2)) ^ 3) = ga (p * t ^ 2 / (p + t ^ 2)) B A * √(π / (p + t ^ 2)) ^ 3
 simp only [ga,sqrt_div pi_pos.le]; /-> ⊢ (√π / √p) ^ 3 * … = rexp (-(p * t ^ 2 / (p + t ^ 2)) * ‖A - B‖ ^ 2) * (√π / √(p + t ^ 2)) ^ 3 -/ field_simp
lemma gee {p q : ℝ} (h : 0<p) (k : 0<q) (A B : Space) : HI (fun x : Space × Space => ga p A x.1*ga q B x.2/‖x.1-x.2‖) (√(π/p)^3*√(π/q)^3*W (p*q/(p+q)) (‖A-B‖^2)) := by
 refine cou (by positivity) (by positivity) (by unfold ga; fun_prop) (by fun_prop) (fun _ => by unfold ga; positivity) (fun _ => norm_nonneg _) fun t => ?_
 --> t : ℝ
 --> ⊢ HI (fun x => ga p A x.1 * ga q B x.2 * rexp (-t ^ 2 * ‖x.1 - x.2‖ ^ 2)) (√(π / p) ^ 3 * √(π / q) ^ 3 * (rexp (-(p * q / (p + q) * t ^ 2 / (p * q / (p + q) + t ^ 2)) * ‖A - B‖ ^ 2) * (√(p * q / (p + q)) / √(p * q / (p + q) + t ^ 2)) ^ 3))
 have a (x) : HI (fun y => ga p A x*ga q B y*exp (-t^2*‖x-y‖^2)) (√(π/(q+t^2))^3*(ga p A x*ga (q*t^2/(q+t^2)) B x)) :=
  ((gg (a:=q) (b:=t^2) (by positivity) B x).m (ga p A x)).c (fun y => by simp only [ga,norm_sub_rev x]; ring) (by simp only [ga,norm_sub_rev x]; /-> x : Space  ⊢ √(π / (q + t ^ 2)) ^ 3 * (rexp (-p * ‖A - x‖ ^ 2) * rexp (-(q * t ^ 2 / (q + t ^ 2)) * ‖B - x‖ ^ 2)) = rexp (-p * ‖A - x‖ ^ 2) * (rexp (-(q * t ^ 2 / (q + t ^ 2)) * ‖B - x‖ ^ 2) * √(π / (q + t ^ 2)) ^ 3) -/ ring)
 have b := (gg (a:=p) (b:=q*t^2/(q+t^2)) (by positivity) A B).m (√(π/(q+t^2))^3)
 --> b : HI (fun x => √(π / (q + t ^ 2)) ^ 3 * (ga p A x * ga (q * t ^ 2 / (q + t ^ 2)) B x)) (√(π / (q + t ^ 2)) ^ 3 * (ga (p * (q * t ^ 2 / (q + t ^ 2)) / (p + q * t ^ 2 / (q + t ^ 2))) B A * √(π / (p + q * t ^ 2 / (q + t ^ 2))) ^ 3))
 have I := ton (F:=fun x : Space × Space => ga p A x.1*ga q B x.2*exp (-t^2*‖x.1-x.2‖^2)) (by unfold ga; fun_prop) (fun _ => by unfold ga; positivity) a b.i
 --> I : Integrable (fun x => ga p A x.1 * ga q B x.2 * rexp (-t ^ 2 * ‖x.1 - x.2‖ ^ 2)) (volume.prod volume)
 refine ⟨I,(integral_prod _ I).trans ?_⟩
 --> ⊢ ∫ (x : Space), ∫ (y : Space), ga p A (x, y).1 * ga q B (x, y).2 * rexp (-t ^ 2 * ‖(x, y).1 - (x, y).2‖ ^ 2) ∂volume = √(π / p) ^ 3 * √(π / q) ^ 3 * …
 simp only [(a _).e]; rw [b.e,mul_left_comm,mul_left_comm _ (exp _),ga]; congr 1
 --> ⊢ rexp (-(p * (q * t ^ 2 / (q + t ^ 2)) / (p + q * t ^ 2 / (q + t ^ 2))) * ‖A - B‖ ^ 2) = …
 · congr 3; field_simp; /-> ⊢ t ^ 2 * (p * q + t ^ 2 * (p + q)) = t ^ 2 * (p * (q + t ^ 2) + q * t ^ 2) -/ ring
 --> ⊢ √(π / (q + t ^ 2)) ^ 3 * √(π / (p + q * t ^ 2 / (q + t ^ 2))) ^ 3 = √(π / p) ^ 3 * √(π / q) ^ 3 * …
 · simp only [←mul_pow]; congr 1
   --> ⊢ √(π / (q + t ^ 2)) * … = √(π / p) * √(π / q) * …
   apply (sq_eq_sq₀ (by positivity) (by positivity)).1
   --> ⊢ (√(π / (q + t ^ 2)) * …) ^ 2 = (√(π / p) * √(π / q) * …) ^ 2
   simp (disch:=positivity) only [mul_pow,div_pow,sq_sqrt]; field_simp; /-> ⊢ q * p + t ^ 2 * (p + q) = (q + t ^ 2) * p + q * t ^ 2 -/ ring
lemma one {f : Fin 12 → Space → ℝ} {a : Fin 12 → ℝ} (h : ∀ k,HI (f k) (a k)) (i) {g : Space → ℝ} {b} (H : HI g b) : HI (fun x : X => g (x i)*∏ k∈univ.erase i,f k (x k)) (b*∏ k∈univ.erase i,a k) := …  -- left out, as it's much like another proof
lemma two {f : Fin 12 → Space → ℝ} {a : Fin 12 → ℝ} (h : ∀ k,HI (f k) (a k)) {i j : Fin 12} (n : i≠j) {g : Space × Space → ℝ} {b} (H : HI g b) : HI (fun x : X => g (x i,x j)*∏ k∈(univ.erase i).erase j,f k (x k)) (b*∏ k∈(univ.erase i).erase j,a k) := by
 obtain ⟨j,rfl⟩ := Fin.exists_succAbove_eq n.symm
 --> j : Fin 11;  n : i ≠ i.succAbove j
 --> ⊢ HI (fun x => g (x i, x (i.succAbove j)) * ∏ k ∈ (univ.erase i).erase (i.succAbove j), f k (x k)) (b * ∏ k ∈ (univ.erase i).erase (i.succAbove j), a k)
 have e (u : Fin 12 → ℝ) : ∏ k∈(univ.erase i).erase (i.succAbove j),u k=∏ k,u (i.succAbove (j.succAbove k)) := by
  rw [←Fintype.prod_ite_mem,Fin.prod_univ_succAbove _ i,Fin.prod_univ_succAbove _ j]; /-> ⊢ (if i ∈ … then u i else 1) * ((if i.succAbove j ∈ (univ.erase i).erase (i.succAbove j) then u (i.succAbove j) else 1) * ∏ i_1, if i.succAbove (j.succAbove i_1) ∈ (univ.erase i).erase (i.succAbove j) then u (i.succAbove (j.succAbove i_1)) else 1) = … -/ simp
 have p := hpi fun k => h (i.succAbove (j.succAbove k))
 --> p : HI (fun x => ∏ i_1, f (i.succAbove (j.succAbove i_1)) (x i_1)) (∏ i_1, a (i.succAbove (j.succAbove i_1)))
 have q : HI (fun x : (Space × Space) × (Fin 10 → Space) => g x.1*∏ k,f (i.succAbove (j.succAbove k)) (x.2 k)) (b*∏ k,a (i.succAbove (j.succAbove k))) := ⟨H.i.mul_prod p.i,by rw [←H.e,←p.e,←integral_prod_mul]; /-> ⊢ ∫ (x : (Space × Space) × (Fin 10 → Space)), g x.1 * ∏ k, f (i.succAbove (j.succAbove k)) (x.2 k) = ∫ (z : (Space × Space) × (Fin 10 → Space)), g z.1 * ∏ i_1, f (i.succAbove (j.succAbove i_1)) (z.2 i_1) ∂volume.prod volume -/ rfl⟩
 have r := ((q.t volume_preserving_prodAssoc.symm).t (e:=(MeasurableEquiv.refl Space).prodCongr (MeasurableEquiv.piFinSuccAbove (fun _ => Space) j)) ((MeasurePreserving.id volume).prod (volume_preserving_piFinSuccAbove (fun _ => Space) j))).t (volume_preserving_piFinSuccAbove (fun _ => Space) i)
 simp only [e]; /-> ⊢ HI (fun x => g (x i, x (i.succAbove j)) * ∏ k, f (i.succAbove (j.succAbove k)) (x (i.succAbove (j.succAbove k)))) (b * ∏ k, a (i.succAbove (j.succAbove k))) -/ exact r
def Nu (m : ℕ) : Space := WithLp.toLp 2 fun c => nu m c
def ev (i : Fin 12) (c : Fin 3) : X := Pi.single i (EuclideanSpace.single c 1)
abbrev Mo := molecule 12 6 nuclei
lemma dn (a b) : DN a b=‖Nu a-Nu b‖^2 := by rw [ns,DN,sum_range]; /-> ⊢ ∑ i, (nu a ↑i - nu b ↑i) ^ 2 = ∑ c, ((Nu a).ofLp c - (Nu b).ofLp c) ^ 2 -/ rfl
lemma pot (x : X) : Mo.potential x=1/2*(∑ i,∑ j,1/‖x i-x j‖)-(∑ i,∑ m∈range 6,Z m/‖x i-Nu m‖)+NR := by
 have n : nuclei=[0,1,2,3,4,5].map fun m => (Z m,Nu m) := by
  simp [nuclei,Z,Nu,funext_iff,Fin.forall_fin_succ,nu,tri]
 have e (i j) : 1/‖x i-x j‖=(if j∈Iio i then 1/‖x i-x j‖ else 0)+(if i∈Iio j then 1/‖x j-x i‖ else 0) := by
  rcases lt_trichotomy i j with h|h|h
  --> h : i < j
  · simp [h,h.not_gt,norm_sub_rev]
  --> h : i = j
  · simp [h]
  --> h : j < i
  · simp [h,h.not_gt]
 change coulomb _ _+_=_
 --> ⊢ coulomb nuclei x + nuclearRepulsion nuclei = …
 rw [coulomb,sum_sub_distrib,n]; congr 1
 --> ⊢ ∑ x_1, ∑ j < x_1, 1 / ‖x x_1 - x j‖ - ∑ x_1, (List.map (fun n => n.1 / ‖x x_1 - n.2‖) (List.map (fun m => (Z m, Nu m)) [0, 1, 2, 3, 4, 5])).sum = …
 · congr 1
   --> ⊢ ∑ x_1, ∑ j < x_1, 1 / ‖x x_1 - x j‖ = 1 / 2 * ∑ i, ∑ j, 1 / ‖x i - x j‖
   · conv_rhs => enter [2,2,i,2,j]; rw [e]
     --> ⊢ ∑ x_1, ∑ j < x_1, 1 / ‖x x_1 - x j‖ = 1 / 2 * ∑ i, ∑ j, ((if j ∈ Iio i then 1 / ‖x i - x j‖ else 0) + if i ∈ Iio j then 1 / ‖x j - x i‖ else 0)
     simp only [sum_add_distrib]; rw [sum_comm (f:=fun i j => if i∈Iio j then _ else _)]
     --> ⊢ ∑ x_1, ∑ j < x_1, 1 / ‖x x_1 - x j‖ = 1 / 2 * ((∑ x_1, ∑ x_2, if x_2 ∈ Iio x_1 then 1 / ‖x x_1 - x x_2‖ else 0) + ∑ y, ∑ x_1, if x_1 ∈ Iio y then 1 / ‖x y - x x_1‖ else 0)
     simp only [Fintype.sum_ite_mem]; /-> ⊢ ∑ x_1, ∑ j < x_1, 1 / ‖x x_1 - x j‖ = 1 / 2 * (∑ x_1, ∑ j < x_1, 1 / ‖x x_1 - x j‖ + ∑ x_1, ∑ j < x_1, 1 / ‖x x_1 - x j‖) -/ ring
 --> ⊢ nuclearRepulsion (List.map (fun m => (Z m, Nu m)) [0, 1, 2, 3, 4, 5]) = NR
 · simp [nuclearRepulsion,NR,sum_range_succ,dn,add_assoc]
lemma kin (f) (x : X) : kinetic Mo.mass f x=∑ i,∑ c,1/2*fderiv ℝ f x (ev i c)^2 := by
 simp [kinetic,molecule,ev,div_eq_inv_mul]
lemma ons {ι : Type} [Fintype ι] {p : ℝ} (h : 0<p) (q : ι → ℝ) (x : ι → Space) : 0≤∑ i,∑ j,q i*q j*W p (‖x i-x j‖^2) := by
 have a (t : ℝ) (k : 0<t) : 0≤∑ i : ι × ι,q i.1*q i.2*exp (-t^2*‖x i.1-x i.2‖^2) := by
  have z : 0<2*t^2+2*t^2 := by positivity
  have e := (hsum univ fun (i:ι × ι) _ => (gg z (x i.1) (x i.2)).m (q i.1*q i.2)).e
  --> e : ∫ (x_1 : Space), ∑ i, q i.1 * q i.2 * (ga (2 * t ^ 2) (x i.1) x_1 * ga (2 * t ^ 2) (x i.2) x_1) = ∑ i, q i.1 * q i.2 * (ga (2 * t ^ 2 * (2 * t ^ 2) / (2 * t ^ 2 + 2 * t ^ 2)) (x i.2) (x i.1) * √(π / (2 * t ^ 2 + 2 * t ^ 2)) ^ 3)
  rw [show 2*t^2*(2*t^2)/(2*t^2+2*t^2)=t^2 by field_simp; ring] at e
  --> e : … = ∑ i, q i.1 * q i.2 * (ga (t ^ 2) (x i.2) (x i.1) * √(π / (2 * t ^ 2 + 2 * t ^ 2)) ^ 3)
  have := (integral_nonneg fun y => (mul_self_nonneg (∑ i,q i*ga (2*t^2) (x i) y)).trans_eq (by rw [sum_mul_sum,Fintype.sum_prod_type]; congr! 2; ring)).trans_eq e
  --> this : 0 ≤ ∑ i, q i.1 * q i.2 * (ga (t ^ 2) (x i.2) (x i.1) * √(π / (2 * t ^ 2 + 2 * t ^ 2)) ^ 3)
  simp only [←mul_assoc,←sum_mul] at this
  --> this : 0 ≤ (∑ i, q i.1 * q i.2 * ga (t ^ 2) (x i.2) (x i.1)) * √(π / (2 * t ^ 2 + 2 * t ^ 2)) ^ 3
  exact nonneg_of_mul_nonneg_left this (by positivity)
 rw [←Fintype.sum_prod_type']
 --> ⊢ 0 ≤ ∑ x_1, q x_1.1 * q x_1.2 * W p (‖x x_1.1 - x x_1.2‖ ^ 2)
 simp only [We h,mul_left_comm _ (2/√π),←mul_sum]
 --> ⊢ 0 ≤ 2 / √π * ∑ i, q i.1 * q i.2 * ∫ (t : ℝ) in 0..√p, rexp (-t ^ 2 * ‖x i.1 - x i.2‖ ^ 2)
 apply mul_nonneg (by positivity)
 --> ⊢ 0 ≤ ∑ i, q i.1 * q i.2 * ∫ (t : ℝ) in 0..√p, rexp (-t ^ 2 * ‖x i.1 - x i.2‖ ^ 2)
 simp only [←intervalIntegral.integral_const_mul]
 --> ⊢ 0 ≤ ∑ x_1, ∫ (x_2 : ℝ) in 0..√p, q x_1.1 * q x_1.2 * rexp (-x_2 ^ 2 * ‖x x_1.1 - x x_1.2‖ ^ 2)
 rw [←intervalIntegral.integral_finset_sum fun _ _ => Continuous.intervalIntegrable (by fun_prop) _ _,intervalIntegral.integral_of_le (sqrt_nonneg _)]
 --> ⊢ 0 ≤ ∫ (x_1 : ℝ) in Set.Ioc 0 √p, ∑ i, q i.1 * q i.2 * rexp (-x_1 ^ 2 * ‖x i.1 - x i.2‖ ^ 2) ∂volume
 exact setIntegral_nonneg measurableSet_Ioc fun t k => a t k.1
@[fun_prop] lemma Wc (p) : Continuous (W p) := by unfold W boys; fun_prop
lemma Wa (h : 0<pp) : Antitone (W pp) := by
 intro a b k; rw [We h,We h]; refine mul_le_mul_of_nonneg_left ?_ (by positivity)
 --> a b : ℝ;  k : a ≤ b
 --> ⊢ ∫ (t : ℝ) in 0..√pp, rexp (-t ^ 2 * b) ≤ ∫ (t : ℝ) in 0..√pp, rexp (-t ^ 2 * a)
 refine intervalIntegral.integral_mono (sqrt_nonneg _) ?_ ?_ fun t => exp_le_exp.2 (by nlinarith [sq_nonneg t])
 --> ⊢ IntervalIntegrable (fun t => rexp (-t ^ 2 * b)) volume 0 √pp
 all_goals exact Continuous.intervalIntegrable (by fun_prop) _ _
lemma era (h : 0<pp) : Antitone er := by
 have e (s) : er s=1-2/√π*∫ t in (0:ℝ)..√pp*s,exp (-t^2) := by
  have := intervalIntegral.smul_integral_comp_mul_right (a:=0) (b:=√pp) (fun t => exp (-t^2)) s
  --> this : s • ∫ (x : ℝ) in 0..√pp, rexp (-(x * s) ^ 2) = ∫ (x : ℝ) in 0 * s..√pp * s, rexp (-x ^ 2)
  rw [zero_mul] at this
  --> this : s • ∫ (x : ℝ) in 0..√pp, rexp (-(x * s) ^ 2) = ∫ (x : ℝ) in 0..√pp * s, rexp (-x ^ 2)
  rw [←this,er,We h]; simp only [mul_pow,neg_mul,smul_eq_mul]; /-> ⊢ 1 - s * (2 / √π * ∫ (t : ℝ) in 0..√pp, rexp (-(t ^ 2 * s ^ 2))) = 1 - 2 / √π * (s * ∫ (x : ℝ) in 0..√pp, rexp (-(x ^ 2 * s ^ 2))) -/ ring
 have m := strictMono_of_hasDerivAt_pos (fun s => (Continuous.integral_hasStrictDerivAt (f:=fun t => exp (-t^2)) (by fun_prop) 0 s).hasDerivAt) fun _ => exp_pos _
 --> m : StrictMono fun u => ∫ (x : ℝ) in 0..u, rexp (-x ^ 2)
 intro a b k; rw [e,e]
 --> a b : ℝ;  k : a ≤ b
 exact sub_le_sub_left (mul_le_mul_of_nonneg_left (m.monotone (by gcongr)) (by positivity)) _
def G (z s) := A (2*z) s-A (2*z+1) s
def G' (z s) := B (2*z) s-B (2*z+1) s
lemma Gd (z s) : HasDerivAt (G z) (-G' z s) s := by
 have a (x : ℝ) : HasDerivAt (fun x : ℝ => max x 0^2) (2*max x 0) x := by
  apply hasDerivAt_of_hasDerivAt_of_ne' (x:=0) (g:=fun x : ℝ => 2*max x 0) _ (by fun_prop) (by fun_prop)
  --> ⊢ ∀ (y : ℝ), y ≠ 0 → HasDerivAt (fun x => max x 0 ^ 2) (2 * max y 0) y
  intro y h; rcases h.lt_or_gt with h|h
  --> y : ℝ;  h✝ : y ≠ 0;  h : y < 0
  · refine ((hasDerivAt_const y (0:ℝ)).congr_deriv (by simp [h.le])).congr_of_eventuallyEq ?_
    --> ⊢ (fun x => max x 0 ^ 2) =ᶠ[𝓝 y] fun x => 0
    filter_upwards [gt_mem_nhds h] with x k; /-> k : x < 0  ⊢ max x 0 ^ 2 = 0 -/ simp [k.le]
  --> y : ℝ;  h✝ : y ≠ 0;  h : 0 < y
  · refine ((hasDerivAt_pow 2 y).congr_deriv (by simp [h.le])).congr_of_eventuallyEq ?_
    --> ⊢ (fun x => max x 0 ^ 2) =ᶠ[𝓝 y] fun x => x ^ 2
    filter_upwards [lt_mem_nhds h] with x k; /-> k : 0 < x  ⊢ max x 0 ^ 2 = x ^ 2 -/ simp [k.le]
 have b (z) : HasDerivAt (A z) (-B z s) s := by
  unfold A B; rw [←sum_neg_distrib]
  --> ⊢ HasDerivAt (fun s => ∑ k ∈ range 64, |sp z k| * max (R z * (1 - (↑k / 64) ^ 2) - s) 0 ^ 2) (∑ x ∈ range 64, -(|sp z x| * (2 * max (R z * (1 - (↑x / 64) ^ 2) - s) 0))) s
  exact HasDerivAt.fun_sum fun k _ => (((a _).comp s ((hasDerivAt_id' s).const_sub _)).const_mul _).congr_deriv (by ring)
 exact ((b _).sub (b _)).congr_deriv (by unfold G'; /-> ⊢ -B (2 * z) s - -B (2 * z + 1) s = -(B (2 * z) s - B (2 * z + 1) s) -/ ring)
lemma G0 {z s} (h : R (2*z)≤ s) : G z s=0 ∧ G' z s=0 := by
 have e : R (2*z+1)=R (2*z) := if_congr (by omega) rfl rfl
 have p : 0<R (2*z) := by unfold R; /-> ⊢ 0 < if 2 * z < 2 then 2.0625 else 1.15625 -/ split_ifs <;> norm_num
 have (t : ℝ) : max (R (2*z)*(1-t^2)-s) 0=0 := max_eq_right (by nlinarith [sq_nonneg t])
 simp [G,G',A,B,e,this]
lemma rad (F : Facts) {z s} (hz : z<2) (h : 0<s) : 0≤G z s ∧ 0≤G' z s ∧ 2*(Z (3*z)*(1/s-W pp (s^2)))+(1+z)*G z s^2≤2*G z s/s-G' z s+2*(ta z+if s<R (2*z) then mu z else 0) := by
 obtain ⟨-,-,-,f,g,p,-⟩ := F
 --> f : ∀ z < 2, ∀ k < 786432, A (2 * z + 1) (xx k) ≤ A (2 * z) (xx (k + 1)) ∧ B (2 * z + 1) (xx k) ≤ B (2 * z) (xx (k + 1)) ∧ 2 * Z (3 * z) * er (xx k) + xx (k + 1) * (B (2 * z) (xx k) - B (2 * z + 1) (xx (k + 1)) + (1 + ↑z) * (A (2 * z) (xx k) - A (2 * z + 1) (xx (k + 1))) ^ 2) ≤ 2 * (A (2 * z) (xx (k + 1)) - A (2 * z + 1) (xx k)) + 2 * xx k * (ta z + if xx k < R (2 * z) then mu z else 0)
 --> g : ∀ z < 2, 0 ≤ mu z ∧ 0 ≤ ta z ∧ Z (3 * z) * er 3 ≤ 3 * ta z;  p : 0 < pp
 obtain ⟨m,t,g⟩ := g z hz
 --> m : 0 ≤ mu z;  t : 0 ≤ ta z;  g : Z (3 * z) * er 3 ≤ 3 * ta z
 have Z0 : 0≤Z (3*z) := Nat.cast_nonneg _
 suffices k : 0≤G z s ∧ 0≤G' z s ∧ 2*Z (3*z)*er s+s*(G' z s+(1+z)*G z s^2)≤2*G z s+2*s*(ta z+if s<R (2*z) then mu z else 0) by
  --> k : 0 ≤ G z s ∧ 0 ≤ G' z s ∧ 2 * Z (3 * z) * er s + s * (G' z s + (1 + ↑z) * G z s ^ 2) ≤ 2 * G z s + 2 * s * (ta z + if s < R (2 * z) then mu z else 0)
  refine ⟨k.1,k.2.1,?_⟩; have := k.2.2; unfold er at this; field_simp; /-> this : 2 * Z (3 * z) * (1 - s * W pp (s ^ 2)) + s * (G' z s + (1 + ↑z) * G z s ^ 2) ≤ 2 * G z s + 2 * s * (ta z + if s < R (2 * z) then mu z else 0)  ⊢ 2 * Z (3 * z) * (1 - s * W pp (s ^ 2)) + s * (1 + ↑z) * G z s ^ 2 ≤ 2 * G z s - s * G' z s + 2 * s * … -/ nlinarith
 by_cases l : 3≤ s
 --> l : 3 ≤ s
 · have r : R (2*z)≤ s := by unfold R; /-> ⊢ (if 2 * z < 2 then 2.0625 else 1.15625) ≤ s -/ split_ifs <;> linarith
   simp [G0 r,r.not_gt]; /-> ⊢ 2 * Z (3 * z) * er s ≤ 2 * s * ta z -/ nlinarith [era p l]
 --> l : ¬3 ≤ s
 let k := ⌊s*262144⌋₊
 have a : xx k≤ s := by unfold xx; /-> ⊢ ↑k / 262144 ≤ s -/ linarith [Nat.floor_le (a:=s*262144) (by positivity)]
 have b : s<xx (k+1) := by unfold xx; push_cast; /-> ⊢ s < (↑k + 1) / 262144 -/ linarith [Nat.lt_floor_add_one (s*262144)]
 obtain ⟨u,v,w⟩ := f z hz k ((Nat.floor_lt (by positivity)).2 (by push_cast; /-> ⊢ s * 262144 < 786432 -/ linarith))
 --> u : A (2 * z + 1) (xx k) ≤ A (2 * z) (xx (k + 1));  v : B (2 * z + 1) (xx k) ≤ B (2 * z) (xx (k + 1))
 --> w : 2 * Z (3 * z) * er (xx k) + xx (k + 1) * (B (2 * z) (xx k) - B (2 * z + 1) (xx (k + 1)) + (1 + ↑z) * (A (2 * z) (xx k) - A (2 * z + 1) (xx (k + 1))) ^ 2) ≤ 2 * (A (2 * z) (xx (k + 1)) - A (2 * z + 1) (xx k)) + 2 * xx k * (ta z + if xx k < R (2 * z) then mu z else 0)
 have e : xx k<R (2*z) ↔ s<R (2*z) := by
  obtain ⟨n,e⟩ : ∃ n:ℕ,R (2*z)=n/262144 := by
   unfold R; split_ifs; /-> h✝ : 2 * z < 2  ⊢ ∃ n, 2.0625 = ↑n / 262144 -/ exacts [⟨540672,by norm_num⟩,⟨303104,by norm_num⟩]
  rw [e,xx,div_lt_div_iff_of_pos_right (by norm_num),Nat.cast_lt,lt_div_iff₀ (by norm_num)]; /-> ⊢ k < n ↔ s * 262144 < ↑n -/ exact Nat.floor_lt (by positivity)
 simp only [e] at w
 --> w : … ≤ … + 2 * xx k * (ta z + if s < R (2 * z) then mu z else 0)
 have Aa (z) : Antitone (A z) := by intro a b h; unfold A; /-> a b : ℝ;  h : a ≤ b  ⊢ ∑ k ∈ range 64, |sp z k| * max (R z * (1 - (↑k / 64) ^ 2) - b) 0 ^ 2 ≤ ∑ k ∈ range 64, |sp z k| * max (R z * (1 - (↑k / 64) ^ 2) - a) 0 ^ 2 -/ gcongr
 have Ba (z) : Antitone (B z) := by intro a b h; unfold B; /-> a b : ℝ;  h : a ≤ b  ⊢ ∑ k ∈ range 64, |sp z k| * (2 * max (R z * (1 - (↑k / 64) ^ 2) - b) 0) ≤ ∑ k ∈ range 64, |sp z k| * (2 * max (R z * (1 - (↑k / 64) ^ 2) - a) 0) -/ gcongr
 have c : _≤G z s := sub_le_sub (Aa _ b.le) (Aa _ a)
 --> c : A (2 * z) (xx (k + 1)) - A (2 * z + 1) (xx k) ≤ G z s
 have d : _≤G' z s := sub_le_sub (Ba _ b.le) (Ba _ a)
 --> d : B (2 * z) (xx (k + 1)) - B (2 * z + 1) (xx k) ≤ G' z s
 have c' : G z s≤_ := sub_le_sub (Aa _ a) (Aa _ b.le)
 --> c' : G z s ≤ A (2 * z) (xx k) - A (2 * z + 1) (xx (k + 1))
 have d' : G' z s≤_ := sub_le_sub (Ba _ a) (Ba _ b.le)
 --> d' : G' z s ≤ B (2 * z) (xx k) - B (2 * z + 1) (xx (k + 1))
 have c0 : 0≤G z s := by linarith
 have d0 : 0≤G' z s := by linarith
 have := h.trans b
 --> this : 0 < xx (k + 1)
 refine ⟨c0,d0,le_trans ?_ (w.trans ?_)⟩
 --> ⊢ … ≤ 2 * Z (3 * z) * er (xx k) + xx (k + 1) * (B (2 * z) (xx k) - B (2 * z + 1) (xx (k + 1)) + (1 + ↑z) * (A (2 * z) (xx k) - A (2 * z + 1) (xx (k + 1))) ^ 2)
 · have := era p a; /-> this : er s ≤ er (xx k) -/ gcongr
 --> ⊢ 2 * (A (2 * z) (xx (k + 1)) - A (2 * z + 1) (xx k)) + 2 * xx k * … ≤ 2 * G z s + 2 * s * (ta z + if s < R (2 * z) then mu z else 0)
 · gcongr
def ss (e : ℝ) (m : ℕ) (y : Space) := √(‖y-Nu m‖^2+e)
def MU := mu 0+3*ta 0+3*ta 1
lemma geo (F : Facts) (y : Space) (s u : ℕ → ℝ) (h : ∀ m,‖y-Nu m‖≤ s m) :
 (∑ m∈range 6,G (m/3) (s m)*u m)^2≤∑ m∈range 6,(1+(m/3:ℕ))*(G (m/3) (s m)*u m)^2 ∧ ∑ m∈range 6,(ta (m/3)+if s m<R (2*(m/3)) then mu (m/3) else 0)≤MU := by
 obtain ⟨-,-,-,-,g,-,k,-⟩ := F
 --> g : ∀ z < 2, 0 ≤ mu z ∧ 0 ≤ ta z ∧ Z (3 * z) * er 3 ≤ 3 * ta z;  k : 2 * mu 1 ≤ mu 0
 have m1 := (g 1 (by omega)).1
 --> m1 : 0 ≤ mu 1
 have d (a) (ha : a=0∨a=1∨a=2∨a=5) (l : s a<R (2*(a/3))) (b) (hb : b∈range 6) (n : b≠a) : R (2*(b/3))≤ s b := by
  have : (R (2*(a/3))+R (2*(b/3)))^2≤DN a b := by
   rw [mem_range] at hb
   --> hb : b < 6
   rcases ha with rfl|rfl|rfl|rfl <;> interval_cases b <;> first | omega | norm_num [R,DN,sum_range_succ,nu,tri]
  rw [dn] at this
  --> this : (R (2 * (a / 3)) + R (2 * (b / 3))) ^ 2 ≤ ‖Nu a - Nu b‖ ^ 2
  linarith [le_of_sq_le_sq this (norm_nonneg _),h a,h b,norm_sub_le_norm_sub_add_norm_sub (Nu a) y (Nu b),norm_sub_rev y (Nu a)]
 rw [sum_add_distrib,MU]
 --> ⊢ … ∧ (∑ x ∈ range 6, ta (x / 3) + ∑ x ∈ range 6, if s x < R (2 * (x / 3)) then mu (x / 3) else 0) ≤ mu 0 + 3 * ta 0 + 3 * ta 1
 by_cases c : ∃ a,(a=0∨a=1∨a=2∨a=5) ∧ s a<R (2*(a/3))
 --> c : ∃ a, (a = 0 ∨ a = 1 ∨ a = 2 ∨ a = 5) ∧ s a < R (2 * (a / 3))
 · obtain ⟨a,ha,l⟩ := c
   --> a : ℕ;  ha : a = 0 ∨ a = 1 ∨ a = 2 ∨ a = 5;  l : s a < R (2 * (a / 3))
   have d := d a ha l
   --> d : ∀ b ∈ range 6, b ≠ a → R (2 * (b / 3)) ≤ s b
   have M : a∈range 6 := mem_range.2 (by omega)
   constructor
   --> ⊢ (∑ m ∈ range 6, G (m / 3) (s m) * u m) ^ 2 ≤ ∑ m ∈ range 6, (1 + ↑(m / 3)) * (G (m / 3) (s m) * u m) ^ 2
   · iterate 2 rw [sum_eq_single_of_mem a M fun b x y => by simp [G0 (d b x y)]]
     --> ⊢ (G (a / 3) (s a) * u a) ^ 2 ≤ (1 + ↑(a / 3)) * (G (a / 3) (s a) * u a) ^ 2
     exact le_mul_of_one_le_left (sq_nonneg _) (by simp)
   --> ⊢ (∑ x ∈ range 6, ta (x / 3) + ∑ x ∈ range 6, if s x < R (2 * (x / 3)) then mu (x / 3) else 0) ≤ mu 0 + 3 * ta 0 + 3 * ta 1
   · rw [add_comm,sum_eq_single_of_mem a M fun b x y => if_neg (d b x y).not_gt,if_pos l]
     --> ⊢ mu (a / 3) + ∑ x ∈ range 6, ta (x / 3) ≤ mu 0 + 3 * ta 0 + 3 * ta 1
     rcases ha with rfl|rfl|rfl|rfl <;> norm_num [sum_range_succ] <;> linarith
 --> c : ¬∃ a, (a = 0 ∨ a = 1 ∨ a = 2 ∨ a = 5) ∧ s a < R (2 * (a / 3))
 · push Not at c
   --> c : ∀ (a : ℕ), a = 0 ∨ a = 1 ∨ a = 2 ∨ a = 5 → R (2 * (a / 3)) ≤ s a
   have a := c 0 (by simp); have b := c 1 (by simp); have d := c 2 (by simp); have e := c 5 (by simp)
   --> a : R (2 * (0 / 3)) ≤ s 0;  b : R (2 * (1 / 3)) ≤ s 1;  d : R (2 * (2 / 3)) ≤ s 2
   --> e : R (2 * (5 / 3)) ≤ s 5
   simp only [sum_range_succ,G0 a,G0 b,G0 d,G0 e,a.not_gt,b.not_gt,d.not_gt,e.not_gt]
   norm_num; constructor
   --> ⊢ (G 1 (s 3) * u 3 + G 1 (s 4) * u 4) ^ 2 ≤ 2 * (G 1 (s 3) * u 3) ^ 2 + 2 * (G 1 (s 4) * u 4) ^ 2
   · nlinarith [sq_nonneg (G 1 (s 3)*u 3-G 1 (s 4)*u 4)]
   --> ⊢ ta 0 + ta 0 + ta 0 + ta 1 + ta 1 + ta 1 + ((if s 3 < R 2 then mu 1 else 0) + if s 4 < R 2 then mu 1 else 0) ≤ mu 0 + 3 * ta 0 + 3 * ta 1
   · split_ifs <;> linarith
def ff (e m) (c : Fin 3) (y : Space) := G (m/3) (ss e m y)*((y c-Nu m c)/ss e m y)
def df (e m) (c : Fin 3) (y : Space) := G (m/3) (ss e m y)/ss e m y-(G' (m/3) (ss e m y)+G (m/3) (ss e m y)/ss e m y)*((y c-Nu m c)/ss e m y)^2
lemma sp0 {e} (h : 0<e) (m y) : 0<ss e m y := by unfold ss; /-> ⊢ 0 < √(‖y - Nu m‖ ^ 2 + e) -/ positivity
lemma sl {e} (h : 0<e) (m y) : ‖y-Nu m‖≤ ss e m y := le_sqrt_of_sq_le (by linarith)
lemma pw (F : Facts) {e} (h : 0<e) (y) : (∑ m∈range 6,Z m/ss e m y)+∑ c,1/2*((∑ m∈range 6,ff e m c y)^2-∑ m∈range 6,df e m c y)≤MU+∑ m∈range 6,Z m*W pp (‖y-Nu m‖^2) := by
 have g (c) := geo F y (ss e · y) (fun m => (y c-Nu m c)/ss e m y) (sl h · y)
 --> g : ∀ (c : Fin 3), (∑ m ∈ range 6, G (m / 3) (ss e m y) * ((y.ofLp c - (Nu m).ofLp c) / ss e m y)) ^ 2 ≤ ∑ m ∈ range 6, (1 + ↑(m / 3)) * (G (m / 3) (ss e m y) * ((y.ofLp c - (Nu m).ofLp c) / ss e m y)) ^ 2 ∧ ∑ m ∈ range 6, (ta (m / 3) + if ss e m y < R (2 * (m / 3)) then mu (m / 3) else 0) ≤ MU
 have k (m) (hm : m∈range 6) : 2*(Z m/ss e m y)+∑ c,((1+(m/3:ℕ))*ff e m c y^2-df e m c y)≤2*(Z m*W pp (‖y-Nu m‖^2))+2*(ta (m/3)+if ss e m y<R (2*(m/3)) then mu (m/3) else 0) := by
  rw [mem_range] at hm
  --> hm : m < 6
  have p := sp0 h m y
  --> p : 0 < ss e m y
  obtain ⟨a,b,c⟩ := rad F (z:=m/3) (by omega) p
  --> a : 0 ≤ G (m / 3) (ss e m y);  b : 0 ≤ G' (m / 3) (ss e m y)
  --> c : 2 * (Z (3 * (m / 3)) * (1 / ss e m y - W pp (ss e m y ^ 2))) + (1 + ↑(m / 3)) * G (m / 3) (ss e m y) ^ 2 ≤ 2 * G (m / 3) (ss e m y) / ss e m y - G' (m / 3) (ss e m y) + 2 * (ta (m / 3) + if ss e m y < R (2 * (m / 3)) then mu (m / 3) else 0)
  rw [show Z (3*(m/3))=Z m by interval_cases m <;> rfl] at c
  --> c : 2 * (Z m * …) + … ≤ …
  have l := pow_le_pow_left₀ (norm_nonneg _) (sl h m y) 2
  --> l : ‖y - Nu m‖ ^ 2 ≤ ss e m y ^ 2
  have w := mul_le_mul_of_nonneg_left (Wa F.2.2.2.2.2.1 l) (show 0≤Z m from Nat.cast_nonneg _)
  --> w : Z m * W pp (ss e m y ^ 2) ≤ Z m * W pp (‖y - Nu m‖ ^ 2)
  have u : ∑ c,((y c-Nu m c)/ss e m y)^2≤1 := by
   simp only [div_pow,←sum_div,←ns]; /-> ⊢ ‖y - Nu m‖ ^ 2 / ss e m y ^ 2 ≤ 1 -/ exact div_le_one_of_le₀ l (sq_nonneg _)
  have v := mul_le_mul_of_nonneg_left u (show 0≤(1+(m/3:ℕ))*G (m/3) (ss e m y)^2+G' (m/3) (ss e m y)+G (m/3) (ss e m y)/ss e m y by positivity)
  --> v : ((1 + ↑(m / 3)) * G (m / 3) (ss e m y) ^ 2 + G' (m / 3) (ss e m y) + G (m / 3) (ss e m y) / ss e m y) * ∑ c, ((y.ofLp c - (Nu m).ofLp c) / ss e m y) ^ 2 ≤ ((1 + ↑(m / 3)) * G (m / 3) (ss e m y) ^ 2 + G' (m / 3) (ss e m y) + G (m / 3) (ss e m y) / ss e m y) * 1
  simp only [Fin.sum_univ_three,ff,df] at v ⊢
  --> v : … * (((y.ofLp 0 - (Nu m).ofLp 0) / ss e m y) ^ 2 + ((y.ofLp 1 - (Nu m).ofLp 1) / ss e m y) ^ 2 + ((y.ofLp 2 - (Nu m).ofLp 2) / ss e m y) ^ 2) ≤ …
  --> ⊢ (long)
  linear_combination v+c+2*w
 have l := sum_le_sum k
 --> l : ∑ i ∈ range 6, (2 * (Z i / ss e i y) + ∑ c, ((1 + ↑(i / 3)) * ff e i c y ^ 2 - df e i c y)) ≤ ∑ i ∈ range 6, (2 * (Z i * W pp (‖y - Nu i‖ ^ 2)) + 2 * (ta (i / 3) + if ss e i y < R (2 * (i / 3)) then mu (i / 3) else 0))
 simp only [Fin.sum_univ_three] at l
 --> l : ∑ x ∈ range 6, (2 * (Z x / ss e x y) + ((1 + ↑(x / 3)) * ff e x 0 y ^ 2 - df e x 0 y + ((1 + ↑(x / 3)) * ff e x 1 y ^ 2 - df e x 1 y) + ((1 + ↑(x / 3)) * ff e x 2 y ^ 2 - df e x 2 y))) ≤ …
 simp only [Fin.sum_univ_three,sum_add_distrib,sum_sub_distrib,←mul_sum,ff] at l g ⊢
 --> g : ∀ (c : Fin 3), (∑ x ∈ range 6, G (x / 3) (ss e x y) * ((y.ofLp c - (Nu x).ofLp c) / ss e x y)) ^ 2 ≤ ∑ x ∈ range 6, (1 + ↑(x / 3)) * (G (x / 3) (ss e x y) * ((y.ofLp c - (Nu x).ofLp c) / ss e x y)) ^ 2 ∧ (∑ x ∈ range 6, ta (x / 3) + ∑ x ∈ range 6, if ss e x y < R (2 * (x / 3)) then mu (x / 3) else 0) ≤ MU
 --> ⊢ ∑ m ∈ range 6, Z m / ss e m y + 1 / 2 * ((∑ m ∈ range 6, G (m / 3) (ss e m y) * ((y.ofLp 0 - (Nu m).ofLp 0) / ss e m y)) ^ 2 + (∑ m ∈ range 6, G (m / 3) (ss e m y) * ((y.ofLp 1 - (Nu m).ofLp 1) / ss e m y)) ^ 2 + (∑ m ∈ range 6, G (m / 3) (ss e m y) * ((y.ofLp 2 - (Nu m).ofLp 2) / ss e m y)) ^ 2 - (∑ m ∈ range 6, df e m 0 y + ∑ m ∈ range 6, df e m 1 y + ∑ m ∈ range 6, df e m 2 y)) ≤ …
 linarith [(g 0).1,(g 1).1,(g 2).1,(g 0).2]
lemma fd {e} (h : 0<e) (m i c) (x : X) : HasDerivAt (fun t : ℝ => ff e m c ((x+t•ev i c) i)) (df e m c (x i)) 0 := by
 have a (d) : HasDerivAt (fun t : ℝ => (x+t•ev i c) i d-Nu m d) (ev i c i d) 0 := ((hasDerivAt_mul_const _).const_add (x i d)).sub_const _
 have p := sp0 h m (x i)
 --> p : 0 < ss e m (x i)
 have b : HasDerivAt (fun t : ℝ => ss e m ((x+t•ev i c) i)) ((x i c-Nu m c)/ss e m (x i)) 0 := by
  simp only [ss,ns]
  --> ⊢ HasDerivAt (fun t => √(∑ x_1, (((x + t • ev i c) i).ofLp x_1 - (Nu m).ofLp x_1) ^ 2 + e)) (((x i).ofLp c - (Nu m).ofLp c) / √(∑ x_1, ((x i).ofLp x_1 - (Nu m).ofLp x_1) ^ 2 + e)) 0
  refine (((HasDerivAt.fun_sum fun d _ => (a d).fun_pow 2).add_const e).sqrt (by positivity)).congr_deriv ?_
  --> ⊢ (∑ i_1, ↑2 * (((x + 0 • ev i c) i).ofLp i_1 - (Nu m).ofLp i_1) ^ (2 - 1) * (ev i c i).ofLp i_1) / (2 * √(∑ i_1, (((x + 0 • ev i c) i).ofLp i_1 - (Nu m).ofLp i_1) ^ 2 + e)) = ((x i).ofLp c - (Nu m).ofLp c) / …
  simp [ev]; /-> ⊢ 2 * ((x i).ofLp c - (Nu m).ofLp c) / (2 * …) = ((x i).ofLp c - (Nu m).ofLp c) / √(∑ x_1, ((x i).ofLp x_1 - (Nu m).ofLp x_1) ^ 2 + e) -/ ring
 refine (((Gd _ _).comp 0 b).mul ((a c).div b (sp0 h _ _).ne')).congr_deriv ?_
 simp [df,ev]; field_simp; /-> ⊢ -(G' (m / 3) (ss e m (x i)) * ((x i).ofLp c - (Nu m).ofLp c) ^ 2 * ss e m (x i)) + G (m / 3) (ss e m (x i)) * (ss e m (x i) ^ 2 - ((x i).ofLp c - (Nu m).ofLp c) ^ 2) = ss e m (x i) ^ 2 * G (m / 3) (ss e m (x i)) - ((x i).ofLp c - (Nu m).ofLp c) ^ 2 * (G' (m / 3) (ss e m (x i)) * ss e m (x i) + G (m / 3) (ss e m (x i))) -/ ring
section
variable {f : X → ℝ} (H : Mo.IsState f)
include H
lemma ic {g : X → ℝ} (c : Continuous g) (z : ∀ x,f x=0 → fderiv ℝ f x=0 → g x=0) : Integrable g :=
 c.integrable_of_hasCompactSupport (.intro H.2.1 fun x h => z x (image_eq_zero_of_notMem_tsupport h) (fderiv_of_notMem_tsupport ℝ h))
lemma ibp {u w : X → ℝ} (v) (cu : Continuous u) (cw : Continuous w) (d : ∀ x,HasLineDerivAt ℝ u (w x) x v) : HI (fun x => u x*(2*f x*fderiv ℝ f x v)+w x*f x^2) 0 := by
 have c := H.1.continuous
 --> c : Continuous f
 have c' := H.1.continuous_fderiv (by simp)
 --> c' : Continuous (fderiv ℝ f)
 have a : Integrable fun x => u x*(2*f x*fderiv ℝ f x v) := ic H (by fun_prop) (by simp +contextual)
 have b : Integrable fun x => w x*f x^2 := ic H (by fun_prop) (by simp +contextual)
 have e : Integrable fun x => u x*f x^2 := ic H (by fun_prop) (by simp +contextual)
 have k (x) : HasLineDerivAt ℝ (fun x => f x^2) (2*f x*fderiv ℝ f x v) x v := by
  simpa using ((H.1.differentiable (by simp) x).hasFDerivAt.pow 2).hasLineDerivAt v
 refine ⟨a.add b,?_⟩
 --> ⊢ ∫ (x : X), u x * (2 * f x * (fderiv ℝ f x) v) + w x * f x ^ 2 = 0
 rw [integral_add a b,add_eq_zero_iff_eq_neg]
 --> ⊢ ∫ (a : X), u a * (2 * f a * (fderiv ℝ f a) v) = -∫ (a : X), w a * f a ^ 2
 exact integral_bilinear_hasLineDerivAt_right_eq_neg_left_of_integrable (B:=ContinuousLinearMap.mul ℝ ℝ) b a e (fun x _ => d x) (fun x _ => k x)
lemma dom {w : X → ℝ} (h : Integrable fun x => w x*∏ k,ga 1 0 (x k)) : Integrable fun x => w x*f x^2 := by
 have c := H.1.continuous
 --> c : Continuous f
 have p (x : X) : ∏ k,ga 1 0 (x k)≠0 := by unfold ga; /-> ⊢ ∏ k, rexp (-1 * ‖x k - 0‖ ^ 2) ≠ 0 -/ positivity
 have d : Continuous fun x => f x^2/∏ k,ga 1 0 (x k) := (c.pow 2).div (by unfold ga; fun_prop) p
 obtain ⟨C,k⟩ := d.bounded_above_of_compact_support (.intro H.2.1 fun x h => by simp [image_eq_zero_of_notMem_tsupport h])
 --> C : ℝ;  k : ∀ (x : X), ‖f x ^ 2 / ∏ k, ga 1 0 (x k)‖ ≤ C
 exact (h.mul_bdd d.aestronglyMeasurable (.of_forall k)).congr (.of_forall fun x => by have := p x; dsimp only; /-> x : X;  this : ∏ k, ga 1 0 (x k) ≠ 0  ⊢ (w x * ∏ k, ga 1 0 (x k)) * (f x ^ 2 / ∏ k, ga 1 0 (x k)) = w x * f x ^ 2 -/ field_simp)
lemma low (F : Facts) : -42.2826≤Mo.energy f := by
 have c := H.1.continuous
 --> c : Continuous f
 have c' := H.1.continuous_fderiv (by simp)
 --> c' : Continuous (fderiv ℝ f)
 have o : (0:ℝ)<1 := one_pos
 have p := F.2.2.2.2.2.1
 --> p : 0 < pp
 have i1 (i m) : Integrable fun x : X => Z m/‖x i-Nu m‖*f x^2 := dom H (((one (fun _ => g3 o 0) i (gv o 0 (Nu m))).m (Z m)).c (fun x => by rw [←mul_prod_erase univ _ (mem_univ i)]; ring) rfl).i
 have i2 (i j) : Integrable fun x : X => 1/‖x i-x j‖*f x^2 := by
  by_cases n : i=j
  --> n : i = j
  · simp [n]
  --> n : ¬i = j
  exact dom H ((two (fun _ => g3 o 0) n (gee o o 0 0)).c (fun x => by rw [←mul_prod_erase univ _ (mem_univ i),←mul_prod_erase (univ.erase i) _ (a:=j) (by simp [Ne.symm n])]; ring) rfl).i
 have i3 : Integrable (kinetic Mo.mass f) := ic H (by unfold kinetic; fun_prop) (by simp +contextual [kinetic])
 have i4 : HI (fun x => f x^2) 1 := ⟨ic H (by fun_prop) (by simp +contextual),H.2.2.2⟩
 obtain ⟨K,k⟩ : ∃ K,HI (fun x => kinetic Mo.mass f x+(1/2*(∑ i,∑ j,1/‖x i-x j‖)+NR)*f x^2) K :=
  ⟨_,(((HI.mk i3 rfl).add ((hsum univ fun i _ => hsum univ fun j _ => HI.mk (i2 i j) rfl).m (1/2))).add (i4.m NR)).c (fun x => by simp only [←sum_mul]; ring) rfl⟩
 have E : Mo.energy f=_ := ((k.sub (hsum univ fun i _ => hsum (range 6) fun m _ => HI.mk (i1 i m) rfl)).c (fun x => by simp only [pot,←sum_mul]; ring) rfl).e
 --> E : Mo.energy f = K - ∑ i, ∑ i_1 ∈ range 6, ∫ (x : Fin 12 → Space), Z i_1 / ‖x i - Nu i_1‖ * f x ^ 2
 have ae (i j : Fin 12) : ∀ᵐ x : X,W pp (‖x i-x j‖^2)≤1/‖x i-x j‖+if i=j then W pp 0 else 0 := by
  by_cases n : i=j
  --> n : i = j
  · simp [n]
  --> n : ¬i = j
  have := Measure.addHaar_submodule (volume : Measure X) (LinearMap.eqLocus (LinearMap.proj i : X →ₗ[ℝ] Space) (LinearMap.proj j)) (fun h => by have := Submodule.eq_top_iff'.1 h (ev i 0); /-> h : (LinearMap.proj i).eqLocus (LinearMap.proj j) = ⊤;  this : ev i 0 ∈ (LinearMap.proj i).eqLocus (LinearMap.proj j)  ⊢ False -/ simp [ev,Ne.symm n] at this)
  --> this : volume ↑((LinearMap.proj i).eqLocus (LinearMap.proj j)) = 0
  filter_upwards [measure_eq_zero_iff_ae_notMem.1 this] with x h
  --> x : X;  h : x ∉ ↑((LinearMap.proj i).eqLocus (LinearMap.proj j))
  have r : 0<‖x i-x j‖ := norm_pos_iff.2 (sub_ne_zero.2 h)
  generalize ‖x i-x j‖=s at r
  --> s : ℝ;  r : 0 < s  ⊢ W pp (s ^ 2) ≤ 1 / s + if i = j then W pp 0 else 0
  rw [if_neg n,We p,intervalIntegral.integral_of_le (sqrt_nonneg _)]
  --> ⊢ 2 / √π * ∫ (x : ℝ) in Set.Ioc 0 √pp, rexp (-x ^ 2 * s ^ 2) ∂volume ≤ 1 / s + 0
  simp only [show ∀ t:ℝ,-t^2*s^2= -(s*s)*t^2 from fun t => by ring]
  --> ⊢ 2 / √π * ∫ (x : ℝ) in Set.Ioc 0 √pp, rexp (-(s * s) * x ^ 2) ∂volume ≤ 1 / s + 0
  refine (mul_le_mul_of_nonneg_left (setIntegral_mono_set (t:=Set.Ioi 0) (g1 (mul_pos r r)).i.integrableOn (.of_forall fun _ => exp_nonneg _) Set.Ioc_subset_Ioi_self.eventuallyLE) (by positivity)).trans_eq ?_
  --> ⊢ 2 / √π * ∫ (x : ℝ) in Set.Ioi 0, rexp (-(s * s) * x ^ 2) = 1 / s + 0
  rw [integral_gaussian_Ioi,sqrt_div pi_pos.le,sqrt_mul_self r.le,add_zero]; /-> ⊢ 2 / √π * (√π / s / 2) = 1 / s -/ field_simp
 have cs (e m) : Continuous (ss e m) := by unfold ss; /-> ⊢ Continuous fun y => √(‖y - Nu m‖ ^ 2 + e) -/ fun_prop
 have i5 {e} (h : 0<e) (i m) : Integrable fun x : X => Z m/ss e m (x i)*f x^2 := ic H (by fun_prop (disch:=exact fun _ => (sp0 h _ _).ne')) (by simp +contextual)
 have L (i m) : Tendsto (fun e => ∫ x : X,Z m/ss e m (x i)*f x^2) (𝓝[>] 0) (𝓝 (∫ x : X,Z m/‖x i-Nu m‖*f x^2)) := by
  have a : ∀ᵐ x : X,0<‖x i-Nu m‖ := (Measure.ae_eval_ne (fun _ : Fin 12 => (volume : Measure Space)) i (Nu m)).mono fun x h => norm_pos_iff.2 (sub_ne_zero.2 h)
  refine tendsto_integral_filter_of_dominated_convergence _ (eventually_nhdsWithin_of_forall fun e h => (i5 h i m).1) (eventually_nhdsWithin_of_forall fun e h => a.mono fun x r => ?_) (i1 i m) (a.mono fun x r => ?_)
  --> e : ℝ;  h : e ∈ Set.Ioi 0;  x : X;  r : 0 < ‖x i - Nu m‖
  --> ⊢ ‖Z m / ss e m (x i) * f x ^ 2‖ ≤ Z m / ‖x i - Nu m‖ * f x ^ 2
  · have z : 0≤Z m := Nat.cast_nonneg _
    have := sp0 h m (x i)
    --> this : 0 < ss e m (x i)
    rw [norm_of_nonneg (by positivity)]; gcongr; /-> ⊢ ‖x i - Nu m‖ ≤ ss e m (x i) -/ exact sl h _ _
  --> x : X;  r : 0 < ‖x i - Nu m‖
  --> ⊢ Tendsto (fun n => Z m / ss n m (x i) * f x ^ 2) (𝓝[>] 0) (𝓝 (Z m / ‖x i - Nu m‖ * f x ^ 2))
  · exact (tendsto_const_nhds.div ((Continuous.tendsto' (by unfold ss; fun_prop) 0 _ (by simp [ss])).mono_left nhdsWithin_le_nhds) r.ne').mul_const _
 rw [E]
 --> ⊢ -42.2826 ≤ K - ∑ i, ∑ i_1 ∈ range 6, ∫ (x : Fin 12 → Space), Z i_1 / ‖x i - Nu i_1‖ * f x ^ 2
 refine ge_of_tendsto ((tendsto_finset_sum _ fun i _ => tendsto_finset_sum _ fun m _ => L i m).const_sub K) (eventually_nhdsWithin_of_forall fun e (h:0<e) => ?_)
 --> e : ℝ;  h : 0 < e  ⊢ -42.2826 ≤ K - ∑ c, ∑ c_1 ∈ range 6, ∫ (x : X), Z c_1 / ss e c_1 (x c) * f x ^ 2
 have b (i c) := ibp H (u:=fun x => ∑ m∈range 6,ff e m c (x i)) (w:=fun x => ∑ m∈range 6,df e m c (x i)) (ev i c) (by unfold ff G A; fun_prop (disch:=exact fun _ => (sp0 h _ _).ne')) (by unfold df G G' A B; fun_prop (disch:=exact fun _ => (sp0 h _ _).ne')) fun x => HasDerivAt.fun_sum fun m _ => fd h m i c x
 --> b : ∀ (i : Fin 12) (c : Fin 3), HI (fun x => (∑ m ∈ range 6, ff e m c (x i)) * (2 * f x * (fderiv ℝ f x) (ev i c)) + (∑ m ∈ range 6, df e m c (x i)) * f x ^ 2) 0
 have l := (i4.m (-42.2826)).sub (hsum univ fun i _ => hsum univ fun c _ => (b i c).m (1/2))
 --> l : HI (fun x => -42.2826 * f x ^ 2 - ∑ i, ∑ i_1, 1 / 2 * ((∑ m ∈ range 6, ff e m i_1 (x i)) * (2 * f x * (fderiv ℝ f x) (ev i i_1)) + (∑ m ∈ range 6, df e m i_1 (x i)) * f x ^ 2)) (-42.2826 * 1 - ∑ i, ∑ i, 1 / 2 * 0)
 have r := k.sub (hsum univ fun i _ => hsum (range 6) fun m _ => HI.mk (i5 h i m) rfl)
 --> r : HI (fun x => kinetic Mo.mass f x + (1 / 2 * ∑ i, ∑ j, 1 / ‖x i - x j‖ + NR) * f x ^ 2 - ∑ i, ∑ i_1 ∈ range 6, Z i_1 / ss e i_1 (x i) * f x ^ 2) (K - ∑ i, ∑ i_1 ∈ range 6, ∫ (x : Fin 12 → Space), Z i_1 / ss e i_1 (x i) * f x ^ 2)
 refine le_trans (by rw [l.e]; simp) ((integral_mono_ae l.i r.i ?_).trans_eq r.e)
 --> ⊢ (fun x => -42.2826 * f x ^ 2 - ∑ i, ∑ i_1, 1 / 2 * ((∑ m ∈ range 6, ff e m i_1 (x i)) * (2 * f x * (fderiv ℝ f x) (ev i i_1)) + (∑ m ∈ range 6, df e m i_1 (x i)) * f x ^ 2)) ≤ᵐ[volume] fun x => kinetic Mo.mass f x + (1 / 2 * ∑ i, ∑ j, 1 / ‖x i - x j‖ + NR) * f x ^ 2 - ∑ i, ∑ i_1 ∈ range 6, Z i_1 / ss e i_1 (x i) * f x ^ 2
 filter_upwards [ae_all_iff.2 fun i => ae_all_iff.2 (ae i)] with x a
 --> x : X
 --> a : ∀ (i i_1 : Fin 12), W pp (‖x i - x i_1‖ ^ 2) ≤ 1 / ‖x i - x i_1‖ + if i = i_1 then W pp 0 else 0
 --> ⊢ -42.2826 * f x ^ 2 - ∑ i, ∑ i_1, 1 / 2 * ((∑ m ∈ range 6, ff e m i_1 (x i)) * (2 * f x * (fderiv ℝ f x) (ev i i_1)) + (∑ m ∈ range 6, df e m i_1 (x i)) * f x ^ 2) ≤ kinetic Mo.mass f x + (1 / 2 * ∑ i, ∑ j, 1 / ‖x i - x j‖ + NR) * f x ^ 2 - ∑ i, ∑ i_1 ∈ range 6, Z i_1 / ss e i_1 (x i) * f x ^ 2
 have a := sum_le_sum (s:=univ) fun i _ => sum_le_sum (s:=univ) fun j _ => a i j
 --> a : ∑ i, ∑ i_1, W pp (‖x i - x i_1‖ ^ 2) ≤ ∑ i, ∑ i_1, (1 / ‖x i - x i_1‖ + if i = i_1 then W pp 0 else 0)
 have O := ons p (Sum.elim (fun _ : Fin 12 => -1) fun m : Fin 6 => Z m) (Sum.elim x fun m => Nu m)
 --> O : 0 ≤ ∑ i, ∑ j, Sum.elim (fun x => -1) (fun m => Z ↑m) i * Sum.elim (fun x => -1) (fun m => Z ↑m) j * W pp (‖Sum.elim x (fun m => Nu ↑m) i - Sum.elim x (fun m => Nu ↑m) j‖ ^ 2)
 simp only [Fintype.sum_sum_type,Sum.elim_inl,Sum.elim_inr,sum_add_distrib,norm_sub_rev (Nu _) (x _),neg_mul,mul_neg,one_mul,mul_one,neg_neg,sum_neg_distrib] at O
 --> O : 0 ≤ -(-∑ x_1, ∑ x_2, W pp (‖x x_1 - x x_2‖ ^ 2) + ∑ x_1, ∑ x_2, Z ↑x_1 * W pp (‖x x_2 - Nu ↑x_1‖ ^ 2)) + (-∑ x_1, ∑ x_2, Z ↑x_2 * W pp (‖x x_1 - Nu ↑x_2‖ ^ 2) + ∑ a₂, ∑ a₂_1, Z ↑a₂ * Z ↑a₂_1 * W pp (‖Nu ↑a₂ - Nu ↑a₂_1‖ ^ 2))
 rw [sum_comm (s:=(univ:Finset (Fin 6))) (t:=(univ:Finset (Fin 12)))] at O
 --> O : 0 ≤ -(… + ∑ y, ∑ x_1, Z ↑x_1 * W pp (‖x y - Nu ↑x_1‖ ^ 2)) + …
 have P := sum_le_sum (s:=univ) fun i _ => pw F h (x i)
 --> P : ∑ i, (∑ m ∈ range 6, Z m / ss e m (x i) + ∑ c, 1 / 2 * ((∑ m ∈ range 6, ff e m c (x i)) ^ 2 - ∑ m ∈ range 6, df e m c (x i))) ≤ ∑ i, (MU + ∑ m ∈ range 6, Z m * W pp (‖x i - Nu m‖ ^ 2))
 have N := F.2.2.2.2.2.2.2.1
 --> N : -42.2826 ≤ NR - 12 * (mu 0 + 3 * ta 0 + 3 * ta 1) - 6 * W pp 0 - (∑ a ∈ range 6, ∑ b ∈ range 6, Z a * Z b * W pp (DN a b)) / 2
 have Q : -42.2826+(∑ i,∑ m∈range 6,Z m/ss e m (x i))+∑ i,∑ c,1/2*((∑ m∈range 6,ff e m c (x i))^2-∑ m∈range 6,df e m c (x i))≤1/2*(∑ i,∑ j,1/‖x i-x j‖)+NR := by
  simp only [sum_add_distrib,sum_range,sum_ite_eq,mem_univ,if_true,sum_const,card_univ,Fintype.card_fin,nsmul_eq_mul,Nat.cast_ofNat,MU,dn] at a P N ⊢
  --> a : ∑ i, ∑ i_1, W pp (‖x i - x i_1‖ ^ 2) ≤ ∑ x_1, ∑ x_2, 1 / ‖x x_1 - x x_2‖ + 12 * W pp 0
  --> P : ∑ x_1, ∑ i, Z ↑i / ss e (↑i) (x x_1) + ∑ x_1, ∑ x_2, 1 / 2 * ((∑ i, ff e (↑i) x_2 (x x_1)) ^ 2 - ∑ i, df e (↑i) x_2 (x x_1)) ≤ 12 * mu 0 + 12 * (3 * ta 0) + 12 * (3 * ta 1) + ∑ x_1, ∑ i, Z ↑i * W pp (‖x x_1 - Nu ↑i‖ ^ 2)
  --> N : -42.2826 ≤ … - (∑ i, ∑ i_1, Z ↑i * Z ↑i_1 * W pp (‖Nu ↑i - Nu ↑i_1‖ ^ 2)) / 2
  --> ⊢ -42.2826 + ∑ x_1, ∑ i, Z ↑i / ss e (↑i) (x x_1) + ∑ x_1, ∑ x_2, 1 / 2 * ((∑ i, ff e (↑i) x_2 (x x_1)) ^ 2 - ∑ i, df e (↑i) x_2 (x x_1)) ≤ …
  linarith only [a,P,N,O]
 have S : 0≤kinetic Mo.mass f x+(∑ i,∑ c,1/2*((∑ m∈range 6,ff e m c (x i))^2-∑ m∈range 6,df e m c (x i))*f x^2)+∑ i,∑ c,1/2*((∑ m∈range 6,ff e m c (x i))*(2*f x*fderiv ℝ f x (ev i c))+(∑ m∈range 6,df e m c (x i))*f x^2) := by
  simp only [kin,←sum_add_distrib]
  --> ⊢ 0 ≤ ∑ x_1, ∑ x_2, (1 / 2 * (fderiv ℝ f x) (ev x_1 x_2) ^ 2 + 1 / 2 * ((∑ m ∈ range 6, ff e m x_2 (x x_1)) ^ 2 - ∑ m ∈ range 6, df e m x_2 (x x_1)) * f x ^ 2 + 1 / 2 * ((∑ m ∈ range 6, ff e m x_2 (x x_1)) * (2 * f x * (fderiv ℝ f x) (ev x_1 x_2)) + (∑ m ∈ range 6, df e m x_2 (x x_1)) * f x ^ 2))
  exact sum_nonneg fun i _ => sum_nonneg fun c _ => by linarith only [sq_nonneg (fderiv ℝ f x (ev i c)+(∑ m∈range 6,ff e m c (x i))*f x)]
 simp only [←sum_mul] at S ⊢
 --> S : 0 ≤ kinetic Mo.mass f x + (∑ i, ∑ i_1, 1 / 2 * ((∑ m ∈ range 6, ff e m i_1 (x i)) ^ 2 - ∑ m ∈ range 6, df e m i_1 (x i))) * f x ^ 2 + …
 --> ⊢ … ≤ … - (∑ i, ∑ i_1 ∈ range 6, Z i_1 / ss e i_1 (x i)) * f x ^ 2
 linarith only [S,mul_le_mul_of_nonneg_right Q (sq_nonneg (f x))]
end
def Ce (a : ℕ) : Space := WithLp.toLp 2 fun c => ce a c
def bs (a) := ga (al a) (Ce a)
def db (c : Fin 3) (a) (x : Space) := -2*al a*(x c-ce a c)*bs a x
def lc (b : ℕ → Space → ℝ) (i : Fin 12) (x) := ∑ a∈range 54,C (i.val%6) a*b a x
lemma bil {α : Type} [MeasureSpace α] {b} {p : α → Space} {w : α → ℝ} {M : ℕ → ℕ → ℝ} (h : ∀ a<54,∀ c<54,HI (fun x => b a (p x)*b c (p x)*w x) (M a c)) (i j : Fin 12) : HI (fun x => lc b i (p x)*lc b j (p x)*w x) (∑ a∈range 54,∑ c∈range 54,C (i.val%6) a*C (j.val%6) c*M a c) :=
 (hsum _ fun a k => hsum _ fun c l => (h a (mem_range.1 k) c (mem_range.1 l)).m (C (i.val%6) a*C (j.val%6) c)).c (fun x => by rw [lc,lc,sum_mul_sum]; simp only [sum_mul]; congr! 2; ring) rfl
lemma orth (F : Facts) : ∀ k≤6,∀ j<k,∀ i,j < i → O k i j=0 := by
 intro k; induction k with
 --> ⊢ 0 ≤ 6 → ∀ j < 0, ∀ (i : ℕ), j < i → O 0 i j = 0
 | zero => simp
 | succ k ih =>
  --> k : ℕ;  ih : k ≤ 6 → ∀ j < k, ∀ (i : ℕ), j < i → O k i j = 0
  --> ⊢ k + 1 ≤ 6 → ∀ j < k + 1, ∀ (i : ℕ), j < i → O (k + 1) i j = 0
  intro h j l i n
  --> h : k + 1 ≤ 6;  j : ℕ;  l : j < k + 1;  i : ℕ;  n : j < i
  have u (i e) : U (k+1) i e=if i<k+1 then U k i e else U k i e-O k i k/O k k k*U k k e := by rw [U]; /-> ⊢ (if k + 1 = 0 then co i e else if i < k + 1 then U (k + 1 - 1) i e else U (k + 1 - 1) i e - ((∑ a ∈ range 54, ∑ b ∈ range 54, U (k + 1 - 1) i a * U (k + 1 - 1) (k + 1 - 1) b * S a b) / ∑ a ∈ range 54, ∑ b ∈ range 54, U (k + 1 - 1) (k + 1 - 1) a * U (k + 1 - 1) (k + 1 - 1) b * S a b) * U (k + 1 - 1) (k + 1 - 1) e) = … -/ simp [O]
  have ih := ih (by omega)
  --> ih : ∀ j < k, ∀ (i : ℕ), j < i → O k i j = 0
  by_cases c : i<k+1
  --> c : i < k + 1
  · rw [O]; simp only [u,if_pos c,if_pos l]; /-> ⊢ ∑ x ∈ range 54, ∑ x_1 ∈ range 54, U k i x * U k j x_1 * S x x_1 = 0 -/ exact ih j (by omega) i n
  --> c : ¬i < k + 1
  have e : O (k+1) i j=O k i j-O k i k/O k k k*O k k j := by
   rw [O]; simp only [u,if_neg c,if_pos l]; generalize O k i k/O k k k=t
   --> t : ℝ
   --> ⊢ ∑ x ∈ range 54, ∑ x_1 ∈ range 54, (U k i x - t * U k k x) * U k j x_1 * S x x_1 = O k i j - t * O k k j
   simp only [O,sub_mul,sum_sub_distrib,mul_sum,mul_assoc]
  rw [e]; by_cases d : j=k
  --> d : j = k  ⊢ O k i j - O k i k / O k k k * O k k j = 0
  · rw [d,div_mul_cancel₀ _ (F.2.1 k (by omega) k h).ne',sub_self]
  --> d : ¬j = k  ⊢ O k i j - O k i k / O k k k * O k k j = 0
  · simp [ih j (by omega) i n,ih j (by omega) k (by omega)]
lemma oS (F : Facts) (i j : Fin 12) : HI (fun x => lc bs i x*lc bs j x) (if i.val%6=j.val%6 then 1 else 0) := by
 refine (bil (b:=bs) (p:=id) (w:=fun _ => 1) (M:=S) (fun a h b k => (gg (add_pos (F.1 a h) (F.1 b k)) (Ce a) (Ce b)).c (fun x => mul_one _) (by simp only [S,D,ga,ns,sum_range,Ce])) i j).c (by simp) ?_
 --> ⊢ (if ↑i % 6 = ↑j % 6 then 1 else 0) = ∑ a ∈ range 54, ∑ c ∈ range 54, C (↑i % 6) a * C (↑j % 6) c * S a c
 have a : i.val%6<6 := by omega
 have b : j.val%6<6 := by omega
 generalize i.val%6=i,j.val%6=j at *
 --> i j : ℕ;  a : i < 6;  b : j < 6
 --> ⊢ (if i = j then 1 else 0) = ∑ a ∈ range 54, ∑ c ∈ range 54, C i a * C j c * S a c
 trans O 6 i j/(√(O 6 i i)*√(O 6 j j))
 --> ⊢ (if i = j then 1 else 0) = O 6 i j / (√(O 6 i i) * √(O 6 j j))
 · rcases lt_trichotomy i j with h|rfl|h
   --> h : i < j
   · have : O 6 i j=O 6 j i := by
      unfold O; rw [sum_comm]; congr! 2 with a _ b
      --> a : ℕ;  a✝¹ : a ∈ range 54;  b : ℕ;  a✝ : b ∈ range 54
      --> ⊢ U 6 i b * U 6 j a * S b a = U 6 j a * U 6 i b * S a b
      simp only [S,D,sub_sq_comm (ce a _),add_comm (al a),mul_comm (al a)]; /-> ⊢ U 6 i b * U 6 j a * (rexp (-(al b * al a / (al b + al a)) * ∑ c ∈ range 3, (ce b c - ce a c) ^ 2) * √(π / (al b + al a)) ^ 3) = U 6 j a * U 6 i b * (rexp (-(al b * al a / (al b + al a)) * ∑ x ∈ range 3, (ce b x - ce a x) ^ 2) * √(π / (al b + al a)) ^ 3) -/ ring
     simp [this,orth F 6 le_rfl i a j h,h.ne]
   --> j : Fin 12;  b : i < 6  ⊢ (if i = i then 1 else 0) = O 6 i i / (√(O 6 i i) * √(O 6 i i))
   · have := F.2.1 6 (by omega) i a
     --> this : 0 < O 6 i i
     simp [this.le,this.ne']
   --> h : j < i
   · simp [orth F 6 le_rfl j b i h,h.ne']
 --> ⊢ O 6 i j / (√(O 6 i i) * √(O 6 j j)) = ∑ a ∈ range 54, ∑ c ∈ range 54, C i a * C j c * S a c
 · rw [O]; simp only [sum_div,C]; congr! 2; /-> a✝¹ : x✝¹ ∈ range 54;  a✝ : x✝ ∈ range 54  ⊢ U 6 i x✝¹ * U 6 j x✝ * S x✝¹ x✝ / (√(O 6 i i) * √(O 6 j j)) = U 6 i x✝¹ / √(O 6 i i) * (U 6 j x✝ / √(O 6 j j)) * S x✝¹ x✝ -/ ring
lemma oV (F : Facts) (m) (i : Fin 12) : HI (fun x => lc bs i x*lc bs i x*(1/‖x-Nu m‖)) (VV (i.val%6) (i.val%6) m) := by
 refine bil (p:=fun x => x) (fun a h b k => ?_) i i
 --> a : ℕ;  h : a < 54;  b : ℕ;  k : b < 54  ⊢ HI (fun x => bs a x * bs b x * (1 / ‖x - Nu m‖)) (V m a b)
 have p := add_pos (F.1 a h) (F.1 b k)
 --> p : 0 < al a + al b
 refine ((gv p (mid (al a) (al b) (Ce a) (Ce b)) (Nu m)).m (ga (al a*al b/(al a+al b)) (Ce b) (Ce a))).c (fun x => ?_) ?_
 --> x : Space
 --> ⊢ bs a x * bs b x * (1 / ‖x - Nu m‖) = ga (al a * al b / (al a + al b)) (Ce b) (Ce a) * (ga (al a + al b) (mid (al a) (al b) (Ce a) (Ce b)) x / ‖x - Nu m‖)
 · rw [bs,bs,gm p]; /-> ⊢ … * … * (1 / ‖x - Nu m‖) = ga (al a * al b / (al a + al b)) (Ce b) (Ce a) * (ga (al a + al b) (mid (al a) (al b) (Ce a) (Ce b)) x / ‖x - Nu m‖) -/ ring
 --> ⊢ V m a b = ga (al a * al b / (al a + al b)) (Ce b) (Ce a) * (√(π / (al a + al b)) ^ 3 * W (al a + al b) (‖mid (al a) (al b) (Ce a) (Ce b) - Nu m‖ ^ 2))
 · simp only [V,S,D,P,ga,ns,sum_range,Nu,Ce,mid,mul_assoc]
lemma oJ (F : Facts) (i j k l : Fin 12) : HI (fun x : Space × Space => lc bs i x.1*lc bs j x.1*(lc bs k x.2*lc bs l x.2*(1/‖x.1-x.2‖))) (J (i.val%6) (j.val%6) (k.val%6) (l.val%6)) := by
 refine bil (fun a ha b hb => bil (fun e he f hf => ?_) k l |>.c (g:=fun x : Space × Space => bs a x.1*bs b x.1*(lc bs k x.2*lc bs l x.2*(1/‖x.1-x.2‖))) (fun x => mul_left_comm _ _ _) rfl) i j
 --> a : ℕ;  ha : a < 54;  b : ℕ;  hb : b < 54;  e : ℕ;  he : e < 54;  f : ℕ;  hf : f < 54
 --> ⊢ HI (fun x => bs e x.2 * bs f x.2 * (bs a x.1 * bs b x.1 * (1 / ‖x.1 - x.2‖))) (ER a b e f)
 have p := add_pos (F.1 a ha) (F.1 b hb)
 --> p : 0 < al a + al b
 have q := add_pos (F.1 e he) (F.1 f hf)
 --> q : 0 < al e + al f
 refine ((gee p q (mid (al a) (al b) (Ce a) (Ce b)) (mid (al e) (al f) (Ce e) (Ce f))).m (ga (al a*al b/(al a+al b)) (Ce b) (Ce a)*ga (al e*al f/(al e+al f)) (Ce f) (Ce e))).c (fun x => ?_) ?_
 --> x : Space × Space
 --> ⊢ … = ga (al a * al b / (al a + al b)) (Ce b) (Ce a) * ga (al e * al f / (al e + al f)) (Ce f) (Ce e) * (ga (al a + al b) (mid (al a) (al b) (Ce a) (Ce b)) x.1 * ga (al e + al f) (mid (al e) (al f) (Ce e) (Ce f)) x.2 / ‖x.1 - x.2‖)
 · unfold bs; rw [gm p,gm q]; /-> ⊢ … * … * (ga (al a * al b / (al a + al b)) (Ce b) (Ce a) * ga (al a + al b) (mid (al a) (al b) (Ce a) (Ce b)) x.1 * (1 / ‖x.1 - x.2‖)) = ga (al a * al b / (al a + al b)) (Ce b) (Ce a) * ga (al e * al f / (al e + al f)) (Ce f) (Ce e) * (ga (al a + al b) (mid (al a) (al b) (Ce a) (Ce b)) x.1 * ga (al e + al f) (mid (al e) (al f) (Ce e) (Ce f)) x.2 / ‖x.1 - x.2‖) -/ ring
 --> ⊢ ER a b e f = ga (al a * al b / (al a + al b)) (Ce b) (Ce a) * ga (al e * al f / (al e + al f)) (Ce f) (Ce e) * (√(π / (al a + al b)) ^ 3 * √(π / (al e + al f)) ^ 3 * W ((al a + al b) * (al e + al f) / (al a + al b + (al e + al f))) (‖mid (al a) (al b) (Ce a) (Ce b) - mid (al e) (al f) (Ce e) (Ce f)‖ ^ 2))
 · simp only [ER,S,D,P,ga,ns,sum_range,Ce,mid]; ac_rfl
lemma mom {p : ℝ} (h : 0<p) (a b : ℝ) : HI (fun x : ℝ => (x+a)*(x+b)*exp (-p*x^2)) ((a*b+1/(2*p))*√(π/p)) := by
 have i := integrable_mul_exp_neg_mul_sq h
 --> i : Integrable (fun x => x * rexp (-p * x ^ 2)) volume
 have j : Integrable fun x : ℝ => x^2*exp (-p*x^2) := by simpa using integrable_rpow_mul_exp_neg_mul_sq h (s:=2) (by norm_num)
 have k := (((HI.mk j rfl).add ((HI.mk i rfl).m (a+b))).sub ((g1 h).m (1/(2*p)))).i
 --> k : Integrable (fun x => x ^ 2 * rexp (-p * x ^ 2) + (a + b) * (x * rexp (-p * x ^ 2)) - 1 / (2 * p) * rexp (-p * x ^ 2)) volume
 have z := integral_eq_zero_of_hasDerivAt_of_integrable (fun x => by
  --> x : ℝ
  --> ⊢ HasDerivAt (fun x => -1 / (2 * p) * (x * rexp (-p * x ^ 2) + (a + b) * rexp (-p * x ^ 2))) (x ^ 2 * rexp (-p * x ^ 2) + (a + b) * (x * rexp (-p * x ^ 2)) - 1 / (2 * p) * rexp (-p * x ^ 2)) x
  have d := ((hasDerivAt_pow 2 x).const_mul (-p)).exp
  --> d : HasDerivAt (fun x => rexp (-p * x ^ 2)) (rexp (-p * x ^ 2) * (-p * (↑2 * x ^ (2 - 1)))) x
  exact ((((hasDerivAt_id' x).mul d).add (d.const_mul (a+b))).const_mul (-1/(2*p))).congr_deriv (by norm_num; field_simp; ring)) k (((HI.mk i rfl).add ((g1 h).m (a+b))).m (-1/(2*p))).i
 --> z : ∫ (x : ℝ), x ^ 2 * rexp (-p * x ^ 2) + (a + b) * (x * rexp (-p * x ^ 2)) - 1 / (2 * p) * rexp (-p * x ^ 2) = 0
 exact ((HI.mk k z).add ((g1 h).m (a*b+1/(2*p)))).c (fun x => by ring) (by ring)
lemma oT (F : Facts) (c : Fin 3) (i : Fin 12) : HI (fun x => lc (db c) i x*lc (db c) i x*1) (TT (i.val%6) (i.val%6) c) := by
 refine bil (p:=fun x => x) (fun a h b k => ?_) i i
 --> a : ℕ;  h : a < 54;  b : ℕ;  k : b < 54  ⊢ HI (fun x => db c a x * db c b x * 1) (T (↑c) a b)
 have p := add_pos (F.1 a h) (F.1 b k)
 --> p : 0 < al a + al b
 have := h3 (f:=fun d x => (if d=c then (x+(P a b c-ce a c))*(x+(P a b c-ce b c)) else 1)*exp (-(al a+al b)*x^2)) (a:=fun d => (if d=c then (P a b c-ce a c)*(P a b c-ce b c)+1/(2*(al a+al b)) else 1)*√(π/(al a+al b))) (fun d => by split_ifs; exacts [mom p _ _,(g1 p).m 1]) (mid (al a) (al b) (Ce a) (Ce b))
 --> this : HI (fun x => ∏ i, (if i = c then (x.ofLp i - (mid (al a) (al b) (Ce a) (Ce b)).ofLp i + (P a b ↑c - ce a ↑c)) * (x.ofLp i - (mid (al a) (al b) (Ce a) (Ce b)).ofLp i + (P a b ↑c - ce b ↑c)) else 1) * rexp (-(al a + al b) * (x.ofLp i - (mid (al a) (al b) (Ce a) (Ce b)).ofLp i) ^ 2)) (∏ i, (if i = c then (P a b ↑c - ce a ↑c) * (P a b ↑c - ce b ↑c) + 1 / (2 * (al a + al b)) else 1) * √(π / (al a + al b)))
 simp only [prod_mul_distrib,prod_ite_eq',mem_univ,if_true,←exp_sum,←mul_sum,←ns,Fin.prod_const] at this
 --> this : HI (fun x => (x.ofLp c - … c + (P a b ↑c - ce a ↑c)) * (x.ofLp c - … c + (P a b ↑c - ce b ↑c)) * rexp (-(al a + al b) * ‖x - mid (al a) (al b) (Ce a) (Ce b)‖ ^ 2)) ((… + 1 / (2 * (al a + al b))) * √(π / (al a + al b)) ^ 3)
 refine (this.m (4*al a*al b*ga (al a*al b/(al a+al b)) (Ce b) (Ce a))).c (fun x => ?_) ?_
 --> x : Space
 --> ⊢ db c a x * db c b x * 1 = 4 * al a * al b * ga (al a * al b / (al a + al b)) (Ce b) (Ce a) * ((x.ofLp c - (mid (al a) (al b) (Ce a) (Ce b)).ofLp c + (P a b ↑c - ce a ↑c)) * (x.ofLp c - (mid (al a) (al b) (Ce a) (Ce b)).ofLp c + (P a b ↑c - ce b ↑c)) * rexp (-(al a + al b) * ‖x - mid (al a) (al b) (Ce a) (Ce b)‖ ^ 2))
 · rw [←ga,show mid (al a) (al b) (Ce a) (Ce b) c=P a b c from rfl]; unfold db bs
   --> ⊢ -2 * al a * (x.ofLp c - ce a ↑c) * ga (al a) (Ce a) x * (-2 * al b * (x.ofLp c - ce b ↑c) * ga (al b) (Ce b) x) * 1 = … * ((x.ofLp c - P a b ↑c + (P a b ↑c - ce a ↑c)) * (x.ofLp c - P a b ↑c + (P a b ↑c - ce b ↑c)) * ga (al a + al b) (mid (al a) (al b) (Ce a) (Ce b)) x)
   linear_combination 4*al a*al b*(x c-ce a c)*(x c-ce b c)*gm p (Ce a) (Ce b) x
 --> ⊢ T (↑c) a b = 4 * al a * al b * ga (al a * al b / (al a + al b)) (Ce b) (Ce a) * (((P a b ↑c - ce a ↑c) * (P a b ↑c - ce b ↑c) + 1 / (2 * (al a + al b))) * √(π / (al a + al b)) ^ 3)
 · simp only [T,S,D,ga,ns,sum_range,Ce]; /-> ⊢ 4 * al a * al b * (rexp (-(al a * al b / (al a + al b)) * ∑ i, (ce a ↑i - ce b ↑i) ^ 2) * √(π / (al a + al b)) ^ 3) * … = 4 * al a * al b * rexp (-(al a * al b / (al a + al b)) * ∑ x, (ce a ↑x - ce b ↑x) ^ 2) * (((P a b ↑c - ce a ↑c) * (P a b ↑c - ce b ↑c) + 1 / (2 * (al a + al b))) * √(π / (al a + al b)) ^ 3) -/ ring
def Gr : Subgroup (Equiv.Perm (Fin 12)) where
 carrier := {s | ∀ k,(s k).val/6=k.val/6}
 one_mem' := fun _ => rfl
 mul_mem' := fun a b k => (a _).trans (b k)
 inv_mem' := fun {s} a k => by simpa using (a (s⁻¹ k)).symm
instance : Fintype Gr := Fintype.ofFinite _
def sg (s : Gr) : ℝ := (Equiv.Perm.sign s.1:ℤ)
lemma sg2 (s) : sg s*sg s=1 := by unfold sg; norm_cast; simp
lemma sw {i j : Fin 12} (n : i≠j) (h : i.val/6=j.val/6) : ∃ w : Gr,w.1=Equiv.swap i j ∧ ∀ s,sg (s*w)= -sg s :=
 ⟨⟨Equiv.swap i j,fun k => by grind⟩,rfl,fun s => by simp [sg,n]⟩
lemma md (s t : Gr) (k) : (s.1 k).val%6=(t.1 k).val%6 ↔ s.1 k=t.1 k := by
 have a := s.2 k; have b := t.2 k; /-> a : ↑(↑s k) / 6 = ↑k / 6;  b : ↑(↑t k) / 6 = ↑k / 6 -/ omega
lemma ag {s t : Gr} {i j} (h : ∀ k,k≠j → k≠i → s.1 k=t.1 k) : t=s ∨ t.1=s.1*Equiv.swap i j := by
 obtain ⟨a,ha⟩ := s.1.surjective (t.1 i)
 --> a : Fin 12;  ha : ↑s a = ↑t i
 obtain ⟨b,hb⟩ := s.1.surjective (t.1 j)
 --> b : Fin 12;  hb : ↑s b = ↑t j
 have I := t.1.injective
 --> I : Function.Injective ⇑↑t
 have A : a=i∨a=j := by grind
 have B : b=i∨b=j := by grind
 by_cases e : a=i
 --> e : a = i
 · left; refine Subtype.ext (Equiv.ext fun k => ?_); have := h k; /-> k : Fin 12;  this : k ≠ j → k ≠ i → ↑s k = ↑t k  ⊢ ↑t k = ↑s k -/ grind
 --> e : ¬a = i
 · right; refine Equiv.ext fun k => ?_; have := h k; rw [Equiv.Perm.mul_apply]; /-> k : Fin 12;  this : k ≠ j → k ≠ i → ↑s k = ↑t k  ⊢ ↑t k = ↑s ((Equiv.swap i j) k) -/ grind
def Ps (x : X) := ∑ s : Gr,sg s*∏ k,lc bs (s.1 k) (x k)
def Pi1 (b i) (x : X) := ∑ s : Gr,sg s*(lc b (s.1 i) (x i)*∏ k∈univ.erase i,lc bs (s.1 k) (x k))
lemma P1 (i x) : Pi1 bs i x=Ps x := sum_congr rfl fun s _ => by rw [←mul_prod_erase univ _ (mem_univ i)]
lemma pol {u v w : Space → ℝ} (a : Continuous u) (b : Continuous v) (c : Measurable w) (h : Integrable fun x => u x*u x*w x) (k : Integrable fun x => v x*v x*w x) : Integrable fun x => u x*v x*w x := by
 refine (h.norm.add k.norm).mono' (by fun_prop) (.of_forall fun x => ?_)
 --> x : Space  ⊢ ‖u x * v x * w x‖ ≤ ((fun a => ‖u a * u a * w a‖) + fun a => ‖v a * v a * w a‖) x
 simp only [Pi.add_apply,norm_mul,←add_mul]; gcongr; /-> ⊢ ‖u x‖ * ‖v x‖ ≤ ‖u x‖ * ‖u x‖ + ‖v x‖ * ‖v x‖ -/ nlinarith [sq_nonneg (‖u x‖-‖v x‖)]
lemma s1 (F : Facts) {b w} {v : Fin 12 → ℝ} (h : ∀ i,HI (fun x => lc b i x*lc b i x*w x) (v i)) (c : ∀ i,Continuous (lc b i)) (m : Measurable w) (i) : HI (fun x => Pi1 b i x^2*w (x i)) (∑ s : Gr,v (s.1 i)) := by
 refine (hsum univ fun (s:Gr) _ => hsum univ fun (t:Gr) _ => (one (fun k => oS F (s.1 k) (t.1 k)) i ⟨pol (c _) (c _) m (h (s.1 i)).i (h (t.1 i)).i,rfl⟩).m (sg s*sg t)).c (fun x => ?_) (sum_congr rfl fun s _ => ?_)
 --> x : X
 --> ⊢ Pi1 b i x ^ 2 * w (x i) = ∑ i_1, ∑ i_2, sg i_1 * sg i_2 * (lc b (↑i_1 i) (x i) * lc b (↑i_2 i) (x i) * w (x i) * ∏ k ∈ univ.erase i, lc bs (↑i_1 k) (x k) * lc bs (↑i_2 k) (x k))
 · rw [sq,Pi1,sum_mul_sum]; simp only [sum_mul,prod_mul_distrib]; congr! 2; /-> x✝¹ : ↥Gr;  a✝¹ : x✝¹ ∈ univ;  x✝ : ↥Gr;  a✝ : x✝ ∈ univ  ⊢ sg x✝¹ * (lc b (↑x✝¹ i) (x i) * ∏ k ∈ univ.erase i, lc bs (↑x✝¹ k) (x k)) * (sg x✝ * (lc b (↑x✝ i) (x i) * ∏ k ∈ univ.erase i, lc bs (↑x✝ k) (x k))) * w (x i) = sg x✝¹ * sg x✝ * (lc b (↑x✝¹ i) (x i) * lc b (↑x✝ i) (x i) * w (x i) * ((∏ x_1 ∈ univ.erase i, lc bs (↑x✝¹ x_1) (x x_1)) * ∏ x_1 ∈ univ.erase i, lc bs (↑x✝ x_1) (x x_1))) -/ ring
 --> s : ↥Gr;  x✝ : s ∈ univ
 --> ⊢ v (↑s i) = ∑ i_1, sg s * sg i_1 * ((∫ (x : Space), lc b (↑s i) x * lc b (↑i_1 i) x * w x) * ∏ k ∈ univ.erase i, if ↑(↑s k) % 6 = ↑(↑i_1 k) % 6 then 1 else 0)
 rw [Fintype.sum_eq_single s,(h _).e]
 --> ⊢ v (↑s i) = sg s * sg s * (v (↑s i) * ∏ k ∈ univ.erase i, if ↑(↑s k) % 6 = ↑(↑s k) % 6 then 1 else 0)
 · simp [sg2]
 --> ⊢ ∀ (x : ↥Gr), x ≠ s → sg s * sg x * ((∫ (x_1 : Space), lc b (↑s i) x_1 * lc b (↑x i) x_1 * w x_1) * ∏ k ∈ univ.erase i, if ↑(↑s k) % 6 = ↑(↑x k) % 6 then 1 else 0) = 0
 intro t n; simp only [md,prod_boole]; rw [if_neg]; /-> t : ↥Gr;  n : t ≠ s  ⊢ sg s * sg t * ((∫ (x : Space), lc b (↑s i) x * lc b (↑t i) x * w x) * 0) = 0 -/ simp
 --> t : ↥Gr;  n : t ≠ s  ⊢ ¬∀ i_1 ∈ univ.erase i, ↑s i_1 = ↑t i_1
 intro k; rcases ag (s:=s) (t:=t) (i:=i) (j:=i) (fun a b _ => k a (by simp [b])) with e|e
 --> k : ∀ i_1 ∈ univ.erase i, ↑s i_1 = ↑t i_1;  e : t = s  ⊢ False
 exacts [n e,n (Subtype.ext (by rw [e,Equiv.swap_self]; /-> e : ↑t = ↑s * Equiv.swap i i  ⊢ ↑s * Equiv.refl (Fin 12) = ↑s -/ rfl))]
lemma s2 (F : Facts) (i j) : HI (fun x => Ps x^2*(1/‖x i-x j‖)) (∑ s : Gr,E2 (s.1 i) (s.1 j)) := by
 by_cases n : i=j
 --> n : i = j
 · constructor <;> simp [n,E2]
 --> n : ¬i = j
 refine (hsum univ fun (s:Gr) _ => hsum univ fun (t:Gr) _ => (two (fun k => oS F (s.1 k) (t.1 k)) n (oJ F (s.1 i) (t.1 i) (s.1 j) (t.1 j))).m (sg s*sg t)).c (fun x => ?_) (sum_congr rfl fun s _ => ?_)
 --> x : X
 --> ⊢ Ps x ^ 2 * (1 / ‖x i - x j‖) = ∑ i_1, ∑ i_2, sg i_1 * sg i_2 * (lc bs (↑i_1 i) (x i, x j).1 * lc bs (↑i_2 i) (x i, x j).1 * (lc bs (↑i_1 j) (x i, x j).2 * lc bs (↑i_2 j) (x i, x j).2 * (1 / ‖(x i, x j).1 - (x i, x j).2‖)) * ∏ k ∈ (univ.erase i).erase j, lc bs (↑i_1 k) (x k) * lc bs (↑i_2 k) (x k))
 · rw [sq,←P1 i,Pi1,sum_mul_sum]; simp only [sum_mul,prod_mul_distrib,←mul_prod_erase (univ.erase i) _ (show j∈_ by simp [Ne.symm n])]; congr! 2; /-> x✝¹ : ↥Gr;  a✝¹ : x✝¹ ∈ univ;  x✝ : ↥Gr;  a✝ : x✝ ∈ univ  ⊢ (long) -/ ring
 --> s : ↥Gr;  x✝ : s ∈ univ
 --> ⊢ E2 ↑(↑s i) ↑(↑s j) = ∑ i_1, sg s * sg i_1 * (J (↑(↑s i) % 6) (↑(↑i_1 i) % 6) (↑(↑s j) % 6) (↑(↑i_1 j) % 6) * ∏ k ∈ (univ.erase i).erase j, if ↑(↑s k) % 6 = ↑(↑i_1 k) % 6 then 1 else 0)
 rw [E2,if_neg (by simpa [Fin.val_inj] using n),s.2 i,s.2 j]
 --> ⊢ (J (↑(↑s i) % 6) (↑(↑s i) % 6) (↑(↑s j) % 6) (↑(↑s j) % 6) - if ↑i / 6 = ↑j / 6 then J (↑(↑s i) % 6) (↑(↑s j) % 6) (↑(↑s j) % 6) (↑(↑s i) % 6) else 0) = …
 simp only [md,prod_boole,mem_erase,mem_univ,and_true,and_imp]
 --> ⊢ … = ∑ x, sg s * sg x * (J (↑(↑s i) % 6) (↑(↑x i) % 6) (↑(↑s j) % 6) (↑(↑x j) % 6) * if ∀ (i_1 : Fin 12), i_1 ≠ j → i_1 ≠ i → ↑s i_1 = ↑x i_1 then 1 else 0)
 by_cases h : i.val/6=j.val/6
 --> h : ↑i / 6 = ↑j / 6
 · obtain ⟨w,e,g⟩ := sw n h
   --> w : ↥Gr;  e : ↑w = Equiv.swap i j;  g : ∀ (s : ↥Gr), sg (s * w) = -sg s
   rw [Fintype.sum_eq_add s (s*w) (fun k => by have := g s; rw [←k] at this; /-> k : s = s * w;  this : sg s = -sg s  ⊢ False -/ nlinarith [sg2 s])]
   --> ⊢ … = sg s * sg s * (J (↑(↑s i) % 6) (↑(↑s i) % 6) (↑(↑s j) % 6) (↑(↑s j) % 6) * if ∀ (i_1 : Fin 12), i_1 ≠ j → i_1 ≠ i → ↑s i_1 = ↑s i_1 then 1 else 0) + sg s * sg (s * w) * (J (↑(↑s i) % 6) (↑(↑(s * w) i) % 6) (↑(↑s j) % 6) (↑(↑(s * w) j) % 6) * if ∀ (i_1 : Fin 12), i_1 ≠ j → i_1 ≠ i → ↑s i_1 = ↑(s * w) i_1 then 1 else 0)
   · simp +contextual [g,sg2,e,h,Equiv.swap_apply_of_ne_of_ne,sub_eq_add_neg]
   --> ⊢ ∀ (x : ↥Gr), x ≠ s ∧ x ≠ s * w → … = 0
   intro t k; rw [if_neg]; /-> t : ↥Gr;  k : t ≠ s ∧ t ≠ s * w  ⊢ sg s * sg t * (J (↑(↑s i) % 6) (↑(↑t i) % 6) (↑(↑s j) % 6) (↑(↑t j) % 6) * 0) = 0 -/ simp
   --> t : ↥Gr;  k : t ≠ s ∧ t ≠ s * w  ⊢ ¬∀ (i_1 : Fin 12), i_1 ≠ j → i_1 ≠ i → ↑s i_1 = ↑t i_1
   exact fun a => (ag a).elim k.1 fun b => k.2 (Subtype.ext (by simp [b,e]))
 --> h : ¬↑i / 6 = ↑j / 6
 · rw [Fintype.sum_eq_single s]
   --> ⊢ … = sg s * sg s * (J (↑(↑s i) % 6) (↑(↑s i) % 6) (↑(↑s j) % 6) (↑(↑s j) % 6) * if ∀ (i_1 : Fin 12), i_1 ≠ j → i_1 ≠ i → ↑s i_1 = ↑s i_1 then 1 else 0)
   · simp [h,sg2]
   --> ⊢ ∀ (x : ↥Gr), x ≠ s → … = 0
   intro t k; rw [if_neg]; /-> t : ↥Gr;  k : t ≠ s  ⊢ sg s * sg t * (J (↑(↑s i) % 6) (↑(↑t i) % 6) (↑(↑s j) % 6) (↑(↑t j) % 6) * 0) = 0 -/ simp
   --> t : ↥Gr;  k : t ≠ s  ⊢ ¬∀ (i_1 : Fin 12), i_1 ≠ j → i_1 ≠ i → ↑s i_1 = ↑t i_1
   refine fun a => (ag a).elim k fun b => h ?_
   --> a : ∀ (i_1 : Fin 12), i_1 ≠ j → i_1 ≠ i → ↑s i_1 = ↑t i_1;  b : ↑t = ↑s * Equiv.swap i j
   --> ⊢ ↑i / 6 = ↑j / 6
   rw [←t.2 i,←s.2 j,b]; /-> ⊢ ↑((↑s * Equiv.swap i j) i) / 6 = ↑(↑s j) / 6 -/ simp
lemma Pc : ContDiff ℝ (⊤:ℕ∞) Ps := by
 unfold Ps lc bs ga; simp only [ns]; /-> ⊢ ContDiff ℝ ↑⊤ fun x => ∑ x_1, sg x_1 * ∏ x_2, ∑ x_3 ∈ range 54, C (↑(↑x_1 x_2) % 6) x_3 * rexp (-al x_3 * ∑ x_4, ((x x_2).ofLp x_4 - (Ce x_3).ofLp x_4) ^ 2) -/ fun_prop
lemma Pd (i c x) : fderiv ℝ Ps x (ev i c)=Pi1 (db c) i x := by
 refine HasDerivAt.unique ((Pc.differentiable (by simp) x).hasFDerivAt.hasLineDerivAt (ev i c)) ?_
 --> ⊢ HasDerivAt (fun t => Ps (x + t • ev i c)) (Pi1 (db c) i x) 0
 simp only [←P1 i,Pi1]
 --> ⊢ HasDerivAt (fun t => ∑ s, sg s * (lc bs (↑s i) ((x + t • ev i c) i) * ∏ k ∈ univ.erase i, lc bs (↑s k) ((x + t • ev i c) k))) (∑ s, sg s * (lc (db c) (↑s i) (x i) * ∏ k ∈ univ.erase i, lc bs (↑s k) (x k))) 0
 refine HasDerivAt.fun_sum fun s _ => .const_mul _ ?_
 --> s : ↥Gr;  x✝ : s ∈ univ  ⊢ HasDerivAt (fun t => lc bs (↑s i) ((x + t • ev i c) i) * …) … 0
 have e (t : ℝ) : ∏ k∈univ.erase i,lc bs (s.1 k) ((x+t•ev i c) k)=∏ k∈univ.erase i,lc bs (s.1 k) (x k) := prod_congr rfl fun k h => by simp [ev,ne_of_mem_erase h]
 simp only [e]
 --> ⊢ HasDerivAt (fun t => lc bs (↑s i) ((x + t • ev i c) i) * …) (lc (db c) (↑s i) (x i) * ∏ k ∈ univ.erase i, lc bs (↑s k) (x k)) 0
 refine .mul_const (HasDerivAt.fun_sum fun m _ => .const_mul _ ?_) _
 --> m : ℕ;  x✝ : m ∈ range 54  ⊢ HasDerivAt (fun y => bs m ((x + y • ev i c) i)) (db c m (x i)) 0
 have a (d) : HasDerivAt (fun t : ℝ => (x+t•ev i c) i d-Ce m d) (ev i c i d) 0 := ((hasDerivAt_mul_const _).const_add (x i d)).sub_const _
 simp only [db,bs,ga,ns]
 --> ⊢ HasDerivAt (fun y => rexp (-al m * ∑ x_1, (((x + y • ev i c) i).ofLp x_1 - (Ce m).ofLp x_1) ^ 2)) (-2 * al m * ((x i).ofLp c - ce m ↑c) * rexp (-al m * ∑ x_1, ((x i).ofLp x_1 - (Ce m).ofLp x_1) ^ 2)) 0
 refine ((HasDerivAt.fun_sum fun d _ => (a d).fun_pow 2).const_mul _).exp.congr_deriv ?_
 --> ⊢ rexp (-al m * ∑ i_1, (((x + 0 • ev i c) i).ofLp i_1 - (Ce m).ofLp i_1) ^ 2) * (-al m * ∑ i_1, ↑2 * (((x + 0 • ev i c) i).ofLp i_1 - (Ce m).ofLp i_1) ^ (2 - 1) * (ev i c i).ofLp i_1) = … * …
 simp [ev,Ce]; /-> ⊢ rexp (-(al m * ∑ x_1, ((x i).ofLp x_1 - ce m ↑x_1) ^ 2)) * (al m * (2 * ((x i).ofLp c - ce m ↑c))) = 2 * al m * ((x i).ofLp c - ce m ↑c) * rexp (-(al m * ∑ x_1, ((x i).ofLp x_1 - ce m ↑x_1) ^ 2)) -/ ring
lemma Pp : Pauli 6 Ps := by
 intro i j n h x
 --> i j : Fin 12;  n : i ≠ j;  h : ↑i < 6 ↔ ↑j < 6;  x : Fin 12 → Space
 --> ⊢ Ps (x ∘ ⇑(Equiv.swap i j)) = -Ps x
 obtain ⟨w,e,g⟩ := sw n (by omega)
 --> w : ↥Gr;  e : ↑w = Equiv.swap i j;  g : ∀ (s : ↥Gr), sg (s * w) = -sg s
 rw [Ps,Ps,←Equiv.sum_comp (Equiv.mulRight w),←sum_neg_distrib]
 --> ⊢ ∑ i_1, sg ((Equiv.mulRight w) i_1) * ∏ k, lc bs (↑((Equiv.mulRight w) i_1) k) ((x ∘ ⇑(Equiv.swap i j)) k) = ∑ x_1, -(sg x_1 * ∏ k, lc bs (↑x_1 k) (x k))
 refine sum_congr rfl fun s _ => ?_
 --> s : ↥Gr;  x✝ : s ∈ univ
 --> ⊢ sg ((Equiv.mulRight w) s) * ∏ k, lc bs (↑((Equiv.mulRight w) s) k) ((x ∘ ⇑(Equiv.swap i j)) k) = -(sg s * ∏ k, lc bs (↑s k) (x k))
 rw [←Equiv.prod_comp (Equiv.swap i j)]; /-> ⊢ sg ((Equiv.mulRight w) s) * ∏ i_1, lc bs (↑((Equiv.mulRight w) s) ((Equiv.swap i j) i_1)) ((x ∘ ⇑(Equiv.swap i j)) ((Equiv.swap i j) i_1)) = -(sg s * ∏ k, lc bs (↑s k) (x k)) -/ simp [g,e]
lemma trial (F : Facts) : Integrable (fun x => Ps x^2) ∧ (∀ i c,Integrable fun x => fderiv ℝ Ps x (ev i c)^2) ∧ Integrable (fun x => (Mo.potential x+24.0241)*Ps x^2) ∧ (∑ i,∑ c,1/2*∫ x,fderiv ℝ Ps x (ev i c)^2)+(∫ x,(Mo.potential x+24.0241)*Ps x^2)<0 := by
 have cb (i) : Continuous (lc bs i) := by unfold lc bs ga; /-> ⊢ Continuous fun x => ∑ a ∈ range 54, C (↑i % 6) a * rexp (-al a * ‖x - Ce a‖ ^ 2) -/ fun_prop
 have n := s1 F (w:=fun _ => 1) (v:=fun _ => 1) (fun i => (oS F i i).c (fun _ => mul_one _) (by simp)) cb measurable_const 0
 --> n : HI (fun x => Pi1 bs 0 x ^ 2 * 1) (∑ s, 1)
 have t (i c) := s1 F (oT F c) (by intro i; unfold lc db bs ga; fun_prop) measurable_const i
 --> t : ∀ (i : Fin 12) (c : Fin 3), HI (fun x => Pi1 (db c) i x ^ 2 * 1) (∑ s, TT (↑(↑s i) % 6) (↑(↑s i) % 6) ↑c)
 have v (i m) := s1 F (oV F m) cb (by fun_prop) i
 --> v : ∀ (i : Fin 12) (m : ℕ), HI (fun x => Pi1 bs i x ^ 2 * (1 / ‖x i - Nu m‖)) (∑ s, VV (↑(↑s i) % 6) (↑(↑s i) % 6) m)
 simp only [P1,←Pd,mul_one] at n t v
 --> n : HI (fun x => Ps x ^ 2) (∑ s, 1)
 --> t : ∀ (i : Fin 12) (c : Fin 3), HI (fun x => (fderiv ℝ Ps x) (ev i c) ^ 2) …
 --> v : ∀ (i : Fin 12) (m : ℕ), HI (fun x => Ps x ^ 2 * (1 / ‖x i - Nu m‖)) (∑ s, VV (↑(↑s i) % 6) (↑(↑s i) % 6) m)
 have p := ((((hsum univ fun i _ => hsum univ fun j _ => s2 F i j).m (1/2)).sub (hsum univ fun i _ => hsum (range 6) fun m _ => (v i m).m (Z m))).add (n.m (NR+24.0241))).c (g:=fun x => (Mo.potential x+24.0241)*Ps x^2) (fun x => by simp only [pot,mul_left_comm (Z _),←mul_sum]; simp only [mul_one_div]; ring) rfl
 --> p : HI (fun x => (Mo.potential x + 24.0241) * Ps x ^ 2) (1 / 2 * ∑ i, ∑ i_1, ∑ s, E2 ↑(↑s i) ↑(↑s i_1) - ∑ i, ∑ i_1 ∈ range 6, Z i_1 * ∑ s, VV (↑(↑s i) % 6) (↑(↑s i) % 6) i_1 + (NR + 24.0241) * ∑ s, 1)
 refine ⟨n.i,fun i c => (t i c).i,p.i,?_⟩
 --> ⊢ (∑ i, ∑ c, 1 / 2 * ∫ (x : X), (fderiv ℝ Ps x) (ev i c) ^ 2) + ∫ (x : Fin 12 → Space), (Mo.potential x + 24.0241) * Ps x ^ 2 < 0
 rw [p.e]; simp only [(t _ _).e,mul_sum,sum_comm (t:=(univ:Finset Gr))]
 --> ⊢ ∑ y, ∑ x, ∑ x_1, 1 / 2 * TT (↑(↑y x) % 6) (↑(↑y x) % 6) ↑x_1 + (∑ x, ∑ x_1, ∑ i, 1 / 2 * E2 ↑(↑x x_1) ↑(↑x i) - ∑ y, ∑ x, ∑ x_1 ∈ range 6, Z x_1 * VV (↑(↑y x) % 6) (↑(↑y x) % 6) x_1 + ∑ i, (NR + 24.0241) * 1) < 0
 rw [←sum_sub_distrib,←sum_add_distrib,←sum_add_distrib]
 --> ⊢ ∑ x, (∑ x_1, ∑ x_2, 1 / 2 * TT (↑(↑x x_1) % 6) (↑(↑x x_1) % 6) ↑x_2 + (… - ∑ x_1, ∑ x_2 ∈ range 6, Z x_2 * VV (↑(↑x x_1) % 6) (↑(↑x x_1) % 6) x_2 + (NR + 24.0241) * 1)) < 0
 refine sum_neg (fun s _ => ?_) univ_nonempty
 --> s : ↥Gr;  x✝ : s ∈ univ
 --> ⊢ ∑ x, ∑ x_1, 1 / 2 * TT (↑(↑s x) % 6) (↑(↑s x) % 6) ↑x_1 + (∑ x, ∑ i, 1 / 2 * E2 ↑(↑s x) ↑(↑s i) - ∑ x, ∑ x_1 ∈ range 6, Z x_1 * VV (↑(↑s x) % 6) (↑(↑s x) % 6) x_1 + (NR + 24.0241) * 1) < 0
 have h := F.2.2.1
 --> h : ∑ i ∈ range 12, E1 i + 1 / 2 * ∑ i ∈ range 12, ∑ j ∈ range 12, E2 i j + NR < -24.0241
 simp only [sum_range] at h
 --> h : ∑ i, E1 ↑i + 1 / 2 * ∑ i, ∑ i_1, E2 ↑i ↑i_1 + NR < -24.0241
 rw [←Equiv.sum_comp s.1 (fun i => E1 i),←Equiv.sum_comp s.1 (fun i => ∑ j : Fin 12,E2 i j)] at h
 --> h : ∑ i, E1 ↑(↑s i) + 1 / 2 * ∑ i, ∑ j, E2 ↑(↑s i) ↑j + NR < -24.0241
 have e (i : ℕ) := Equiv.sum_comp s.1 (fun j => E2 i j)
 --> e : ∀ (i : ℕ), ∑ i_1, E2 i ↑(↑s i_1) = ∑ i_1, E2 i ↑i_1
 simp only [E1,sum_range,sum_sub_distrib,←mul_sum,e] at h ⊢
 --> h : 1 / 2 * ∑ i, ∑ i_1, TT (↑(↑s i) % 6) (↑(↑s i) % 6) ↑i_1 - ∑ x, ∑ i, Z ↑i * VV (↑(↑s x) % 6) (↑(↑s x) % 6) ↑i + 1 / 2 * ∑ i, ∑ j, E2 ↑(↑s i) ↑j + NR < -24.0241
 --> ⊢ 1 / 2 * ∑ i, ∑ i_1, TT (↑(↑s i) % 6) (↑(↑s i) % 6) ↑i_1 + (1 / 2 * ∑ i, ∑ i_1, E2 ↑(↑s i) ↑i_1 - ∑ x, ∑ i, Z ↑i * VV (↑(↑s x) % 6) (↑(↑s x) % 6) ↑i + (NR + 24.0241) * 1) < 0
 linarith
lemma cut (F : Facts) : ∃ f : X → ℝ,ContDiff ℝ (⊤:ℕ∞) f ∧ HasCompactSupport f ∧ Pauli 6 f ∧ ∃ q<0,HI (fun x => kinetic Mo.mass f x+(Mo.potential x+24.0241)*f x^2) q := by
 obtain ⟨n,t,v,E⟩ := trial F
 --> n : Integrable (fun x => Ps x ^ 2) volume
 --> t : ∀ (i : Fin 12) (c : Fin 3), Integrable (fun x => (fderiv ℝ Ps x) (ev i c) ^ 2) volume
 --> v : Integrable (fun x => (Mo.potential x + 24.0241) * Ps x ^ 2) volume
 --> E : (∑ i, ∑ c, 1 / 2 * ∫ (x : X), (fderiv ℝ Ps x) (ev i c) ^ 2) + ∫ (x : Fin 12 → Space), (Mo.potential x + 24.0241) * Ps x ^ 2 < 0
 obtain ⟨u,c,k,z,sy⟩ : ∃ u : X → ℝ,ContDiff ℝ (⊤:ℕ∞) u ∧ HasCompactSupport u ∧ u 0=1 ∧ ∀ (s : Equiv.Perm (Fin 12)) x,u (x∘s)=u x := by
  let b : ContDiffBump (0:Space) := ⟨1,2,one_pos,one_lt_two⟩
  refine ⟨fun x => ∏ i,b (x i),contDiff_prod fun i _ => b.contDiff.comp (by fun_prop),.intro (isCompact_univ_pi fun _ => b.hasCompactSupport) fun x h => ?_,prod_eq_one fun _ _ => b.one_of_mem_closedBall (by simp [b]),fun s x => Equiv.prod_comp s fun i => b (x i)⟩
  --> x : X;  h : x ∉ Set.univ.pi fun x => tsupport ↑b  ⊢ ∏ i, ↑b (x i) = 0
  obtain ⟨i,h⟩ := not_forall.1 (mt Set.mem_univ_pi.2 h)
  --> i : Fin 12;  h : x i ∉ tsupport ↑b
  exact prod_eq_zero (mem_univ i) (image_eq_zero_of_notMem_tsupport h)
 have c0 := c.continuous; have c1 := c.continuous_fderiv (by simp)
 --> c0 : Continuous u;  c1 : Continuous (fderiv ℝ u)
 have p0 := Pc.continuous; have p1 := Pc.continuous_fderiv (by simp)
 --> p0 : Continuous Ps;  p1 : Continuous (fderiv ℝ Ps)
 obtain ⟨M,m⟩ := c0.bounded_above_of_compact_support k
 --> M : ℝ;  m : ∀ (x : X), ‖u x‖ ≤ M
 let f (e : ℝ) (x : X) := u (e•x)*Ps x
 have dc (g : ℝ → X → ℝ) (b : X → ℝ) (i : Integrable b) (a : ∀ e,AEStronglyMeasurable (g e)) (c : ∀ x,Continuous (g · x)) (h : ∀ e,‖e‖≤1 → ∀ x,‖g e x‖≤b x) : (∀ᶠ e in 𝓝 0,Integrable (g e)) ∧ Tendsto (fun e => ∫ x,g e x) (𝓝 0) (𝓝 (∫ x,g 0 x)) := by
  have : ∀ᶠ e in 𝓝 (0:ℝ),∀ᵐ x,‖g e x‖≤b x := by
   filter_upwards [Metric.closedBall_mem_nhds 0 one_pos] with e k using .of_forall (h e (by simpa using k))
  exact ⟨this.mono fun e => i.mono' (a e),continuousAt_of_dominated (.of_forall a) this i (.of_forall fun x => (c x).continuousAt)⟩
 have V := dc (fun e x => u (e•x)^2*((Mo.potential x+24.0241)*Ps x^2)) _ (v.norm.const_mul (M^2)) (fun e => .mul (Continuous.aestronglyMeasurable (by fun_prop)) v.1) (fun x => by fun_prop) (fun e _ x => by rw [norm_mul,norm_pow]; gcongr; /-> e : ℝ;  x✝ : ‖e‖ ≤ 1;  x : X  ⊢ ‖u (e • x)‖ ≤ M -/ exact m _)
 --> V : (∀ᶠ (e : ℝ) in 𝓝 0, Integrable (fun x => u (e • x) ^ 2 * ((Mo.potential x + 24.0241) * Ps x ^ 2)) volume) ∧ Tendsto (fun e => ∫ (x : X), u (e • x) ^ 2 * ((Mo.potential x + 24.0241) * Ps x ^ 2)) (𝓝 0) (𝓝 (∫ (x : X), u (0 • x) ^ 2 * ((Mo.potential x + 24.0241) * Ps x ^ 2)))
 choose N hN using fun w : X => (c1.clm_apply (continuous_const (y:=w))).bounded_above_of_compact_support (k.fderiv_apply ℝ w)
 --> N : X → ℝ;  hN : ∀ (w x : X), ‖(fderiv ℝ u x) w‖ ≤ N w
 have T (i d) := dc (fun e x => (u (e•x)*fderiv ℝ Ps x (ev i d)+Ps x*(e*fderiv ℝ u (e•x) (ev i d)))^2) _ (((t i d).const_mul (2*M^2)).add (n.const_mul (2*N (ev i d)^2))) (fun e => Continuous.aestronglyMeasurable (by fun_prop)) (fun x => by fun_prop) (fun e h x => by
  --> i : Fin 12;  d : Fin 3;  e : ℝ;  h : ‖e‖ ≤ 1;  x : X
  --> ⊢ ‖(u (e • x) * (fderiv ℝ Ps x) (ev i d) + Ps x * (e * (fderiv ℝ u (e • x)) (ev i d))) ^ 2‖ ≤ ((fun x => 2 * M ^ 2 * (fderiv ℝ Ps x) (ev i d) ^ 2) + fun x => 2 * N (ev i d) ^ 2 * Ps x ^ 2) x
  trans (M*‖fderiv ℝ Ps x (ev i d)‖+‖Ps x‖*(1*N (ev i d)))^2
  --> ⊢ … ≤ (M * ‖(fderiv ℝ Ps x) (ev i d)‖ + ‖Ps x‖ * (1 * N (ev i d))) ^ 2
  · rw [norm_pow]; gcongr; refine (norm_add_le _ _).trans ?_; simp only [norm_mul]; gcongr; /-> ⊢ ‖u (e • x)‖ ≤ M -/ exacts [m _,hN _ _]
  --> ⊢ (M * ‖(fderiv ℝ Ps x) (ev i d)‖ + ‖Ps x‖ * (1 * N (ev i d))) ^ 2 ≤ …
  · refine add_sq_le.trans_eq ?_; simp [mul_pow]; /-> ⊢ 2 * (M ^ 2 * (fderiv ℝ Ps x) (ev i d) ^ 2 + Ps x ^ 2 * N (ev i d) ^ 2) = … + 2 * N (ev i d) ^ 2 * Ps x ^ 2 -/ ring)
 --> T : ∀ (i : Fin 12) (d : Fin 3), (∀ᶠ (e : ℝ) in 𝓝 0, Integrable (fun x => (u (e • x) * (fderiv ℝ Ps x) (ev i d) + Ps x * (e * (fderiv ℝ u (e • x)) (ev i d))) ^ 2) volume) ∧ Tendsto (fun e => ∫ (x : X), (u (e • x) * (fderiv ℝ Ps x) (ev i d) + Ps x * (e * (fderiv ℝ u (e • x)) (ev i d))) ^ 2) (𝓝 0) (𝓝 (∫ (x : X), (u (0 • x) * (fderiv ℝ Ps x) (ev i d) + Ps x * (0 * (fderiv ℝ u (0 • x)) (ev i d))) ^ 2))
 have L := ((tendsto_finset_sum univ fun i _ => tendsto_finset_sum univ fun d _ => (T i d).2.const_mul (1/2)).add V.2).eventually_lt_const (u:=0) (by simpa [z] using E)
 --> L : ∀ᶠ (a : ℝ) in 𝓝 0, (∑ c, ∑ c_1, 1 / 2 * ∫ (x : X), (u (a • x) * (fderiv ℝ Ps x) (ev c c_1) + Ps x * (a * (fderiv ℝ u (a • x)) (ev c c_1))) ^ 2) + ∫ (x : X), u (a • x) ^ 2 * ((Mo.potential x + 24.0241) * Ps x ^ 2) < 0
 obtain ⟨e,⟨l,a,b⟩,h⟩ := (((L.and (V.1.and (eventually_all.2 fun i => eventually_all.2 fun d => (T i d).1))).filter_mono (nhdsWithin_le_nhds (s:={0}ᶜ))).and self_mem_nhdsWithin).exists
 --> e : ℝ;  h : e ∉ {0}
 --> l : (∑ c, ∑ c_1, 1 / 2 * ∫ (x : X), (u (e • x) * (fderiv ℝ Ps x) (ev c c_1) + Ps x * (e * (fderiv ℝ u (e • x)) (ev c c_1))) ^ 2) + ∫ (x : X), u (e • x) ^ 2 * ((Mo.potential x + 24.0241) * Ps x ^ 2) < 0
 --> a : Integrable (fun x => u (e • x) ^ 2 * ((Mo.potential x + 24.0241) * Ps x ^ 2)) volume
 --> b : ∀ (i : Fin 12) (i_1 : Fin 3), Integrable (fun x => (u (e • x) * (fderiv ℝ Ps x) (ev i i_1) + Ps x * (e * (fderiv ℝ u (e • x)) (ev i i_1))) ^ 2) volume
 have D (x w) : fderiv ℝ (f e) x w=u (e•x)*fderiv ℝ Ps x w+Ps x*(e*fderiv ℝ u (e•x) w) := by
  have : HasFDerivAt (f e) _ x := ((c.differentiable (by simp) _).hasFDerivAt.comp x ((hasFDerivAt_id (𝕜:=ℝ) x).const_smul e)).mul (Pc.differentiable (by simp) x).hasFDerivAt
  --> this : HasFDerivAt (f e) ((u ∘ (e • id)) x • fderiv ℝ Ps x + Ps x • fderiv ℝ u ((e • id) x) ∘SL (e • ContinuousLinearMap.id ℝ X)) x
  rw [this.fderiv]; /-> ⊢ ((u ∘ (e • id)) x • fderiv ℝ Ps x + Ps x • fderiv ℝ u ((e • id) x) ∘SL (e • ContinuousLinearMap.id ℝ X)) w = … -/ simp
 refine ⟨f e,(c.comp (contDiff_const_smul e)).mul Pc,(k.comp_smul (c:=e) h).mul_right,fun i j n h x => ?_,_,l,((hsum univ fun i _ => hsum univ fun d _ => (HI.mk (b i d) rfl).m (1/2)).add ⟨a,rfl⟩).c (fun x => ?_) rfl⟩
 --> i j : Fin 12;  n : i ≠ j;  h : ↑i < 6 ↔ ↑j < 6;  x : Fin 12 → Space
 --> ⊢ f e (x ∘ ⇑(Equiv.swap i j)) = -f e x
 · change u ((e•x)∘Equiv.swap i j)*_=_; /-> ⊢ u ((e • x) ∘ ⇑(Equiv.swap i j)) * Ps (x ∘ ⇑(Equiv.swap i j)) = -f e x -/ rw [sy,Pp i j n h,mul_neg]
 --> x : X
 --> ⊢ kinetic Mo.mass (f e) x + (Mo.potential x + 24.0241) * f e x ^ 2 = ∑ i, ∑ i_1, 1 / 2 * (u (e • x) * (fderiv ℝ Ps x) (ev i i_1) + Ps x * (e * (fderiv ℝ u (e • x)) (ev i i_1))) ^ 2 + u (e • x) ^ 2 * ((Mo.potential x + 24.0241) * Ps x ^ 2)
 · simp only [kin,D]; simp only [f]; /-> ⊢ ∑ x_1, ∑ x_2, 1 / 2 * (u (e • x) * (fderiv ℝ Ps x) (ev x_1 x_2) + Ps x * (e * (fderiv ℝ u (e • x)) (ev x_1 x_2))) ^ 2 + (Mo.potential x + 24.0241) * (u (e • x) * Ps x) ^ 2 = ∑ x_1, ∑ x_2, 1 / 2 * (u (e • x) * (fderiv ℝ Ps x) (ev x_1 x_2) + Ps x * (e * (fderiv ℝ u (e • x)) (ev x_1 x_2))) ^ 2 + … -/ ring
lemma upp (F : Facts) : ∃ f,Mo.IsState f ∧ Mo.energy f< -24.0241 := by
 obtain ⟨f,c,k,p,q,l,h⟩ := cut F
 --> f : X → ℝ;  c : ContDiff ℝ (↑⊤) f;  k : HasCompactSupport f;  p : Pauli 6 f;  q : ℝ;  l : q < 0
 --> h : HI (fun x => kinetic Mo.mass f x + (Mo.potential x + 24.0241) * f x ^ 2) q
 have c2 : Continuous fun x => f x^2 := c.continuous.pow 2
 have k2 : HasCompactSupport fun x => f x^2 := k.comp_left (g:=fun t : ℝ => t^2) (by simp)
 obtain ⟨x,hx⟩ : ∃ x,f x≠0 := by
  by_contra! z
  --> z : ∀ (x : X), f x = 0  ⊢ False
  have := h.e; simp [funext z,kinetic] at this; /-> this : 0 = q -/ linarith
 have N := c2.integral_pos_of_hasCompactSupport_nonneg_nonzero (μ:=volume) k2 (fun _ => sq_nonneg _) (pow_ne_zero 2 hx)
 --> N : 0 < ∫ (x : X), f x ^ 2
 obtain ⟨a,z,e⟩ : ∃ a : ℝ,0<a ∧ a^2*∫ x,f x^2=1 := ⟨(√(∫ x,f x^2))⁻¹,by positivity,by simp [N.le,N.ne']⟩
 have n := (HI.mk (c2.integrable_of_hasCompactSupport k2) rfl).m (a^2)
 --> n : HI (fun x => a ^ 2 * f x ^ 2) (a ^ 2 * ∫ (x : X), f x ^ 2)
 rw [e] at n
 --> n : HI (fun x => a ^ 2 * f x ^ 2) 1
 refine ⟨fun x => a*f x,⟨contDiff_const.mul c,k.mul_left,fun i j n h x => by simp [p i j n h x],by simpa only [mul_pow] using n.e⟩,?_⟩
 --> ⊢ (Mo.energy fun x => a * f x) < -24.0241
 refine (((h.m (a^2)).sub (n.m 24.0241)).c (fun x => ?_) rfl).e.trans_lt (by nlinarith [pow_pos z 2])
 --> hx : f x✝ ≠ 0;  x : Fin 12 → Space
 --> ⊢ kinetic Mo.mass (fun x => a * f x) x + Mo.potential x * (fun x => a * f x) x ^ 2 = a ^ 2 * (kinetic Mo.mass f x + (Mo.potential x + 24.0241) * f x ^ 2) - 24.0241 * (a ^ 2 * f x ^ 2)
 simp only [kin,fderiv_const_mul (c.differentiable (by simp) x),ContinuousLinearMap.smul_apply,smul_eq_mul,mul_pow,←mul_sum]; /-> ⊢ 1 / 2 * (a ^ 2 * ∑ i, ∑ i_1, (fderiv ℝ f x) (ev i i_1) ^ 2) + Mo.potential x * (a ^ 2 * f x ^ 2) = a ^ 2 * (1 / 2 * ∑ i, ∑ i_1, (fderiv ℝ f x) (ev i i_1) ^ 2 + …) - 24.0241 * (a ^ 2 * f x ^ 2) -/ ring
theorem main : Facts → Claim (-42.2826) ∧ ¬Claim (-24.0241) := by
 intro F
 --> F : Facts
 obtain ⟨f,h,l⟩ := upp F
 --> f : (Fin 12 → Space) → ℝ;  h : Mo.IsState f;  l : Mo.energy f < -24.0241
 have b : ∀ e∈Mo.energy '' {f | Mo.IsState f},-42.2826≤e := by rintro _ ⟨g,k,rfl⟩; /-> g : (Fin 12 → Space) → ℝ;  k : g ∈ {f | Mo.IsState f}  ⊢ -42.2826 ≤ Mo.energy g -/ exact low k F
 exact ⟨le_csInf ⟨_,f,h,rfl⟩ b,not_le.2 ((csInf_le ⟨_,b⟩ ⟨f,h,rfl⟩).trans_lt l)⟩
end
```
